# CNO near the united atom: bounds proved in Lean

## Problem

I want rigorous lower and upper bounds on the amount by which the electrons' ground-state energy in CNO exceeds that in its united atom, Sc, in hartree. The nuclei are caught in a close collision, and span only about 0.067 bohr. In the united atom they are merged into one of charge 21. Both systems have 21 electrons. The Hamiltonian is the nonrelativistic Coulomb one, with fixed point nuclei, and their repulsion is left out. The Lean file below gives their positions in bohr. Each energy is the infimum over states of every spin.

## Result

The exact value is between 56.8337 and 79.3262. The bounds differ by 28% of the upper one.

## The claim in Lean 4

```lean
import Mathlib

open MeasureTheory

abbrev Space := EuclideanSpace ℝ (Fin 3)

/-- `N` quantum particles: their masses, their potential energy, and a condition on their wave function. -/
structure Particles (N : ℕ) where
  mass : Fin N → ℝ
  potential : (Fin N → Space) → ℝ
  Allowed : ((Fin N → Space) → ℝ) → Prop

def Particles.IsState {N : ℕ} (S : Particles N) (ψ : (Fin N → Space) → ℝ) : Prop :=
  ContDiff ℝ (⊤ : ℕ∞) ψ ∧ HasCompactSupport ψ ∧ S.Allowed ψ ∧ ∫ x, ψ x ^ 2 = 1

noncomputable def kinetic {N : ℕ} (mass : Fin N → ℝ) (ψ : (Fin N → Space) → ℝ)
    (x : Fin N → Space) : ℝ :=
  ∑ i, ∑ k, fderiv ℝ ψ x (Pi.single i (EuclideanSpace.single k 1)) ^ 2 / (2 * mass i)

noncomputable def Particles.energy {N : ℕ} (S : Particles N) (ψ : (Fin N → Space) → ℝ) : ℝ :=
  ∫ x, (kinetic S.mass ψ x + S.potential x * ψ x ^ 2)

noncomputable def Particles.groundEnergy {N : ℕ} (S : Particles N) : ℝ :=
  sInf (S.energy '' {ψ | S.IsState ψ})

/-- The Pauli principle for electrons, of which the first `up` have spin up and the rest spin down. -/
def Pauli {N : ℕ} (up : ℕ) (ψ : (Fin N → Space) → ℝ) : Prop :=
  ∀ i j : Fin N, i ≠ j → (i.val < up ↔ j.val < up) → ∀ x, ψ (x ∘ Equiv.swap i j) = -ψ x

/-- The Coulomb energy of electrons at `x`, among nuclei given as (charge, position). -/
noncomputable def coulomb {N : ℕ} (nuclei : List (ℝ × Space)) (x : Fin N → Space) : ℝ :=
  ∑ i, ((∑ j ∈ Finset.Iio i, 1 / ‖x i - x j‖) - (nuclei.map fun n => n.1 / ‖x i - n.2‖).sum)

/-- The Coulomb repulsion of the nuclei, with each pair counted once. -/
noncomputable def nuclearRepulsion : List (ℝ × Space) → ℝ
  | [] => 0
  | n :: rest => (rest.map fun m => n.1 * m.1 / ‖n.2 - m.2‖).sum + nuclearRepulsion rest

/-- `N` electrons, `up` of them with spin up, among fixed nuclei. -/
noncomputable def molecule (N up : ℕ) (nuclei : List (ℝ × Space)) : Particles N where
  mass _ := 1
  potential x := coulomb nuclei x + nuclearRepulsion nuclei
  Allowed := Pauli up

/-- The same particles, with a further condition on their wave function. -/
def Particles.restrict {N : ℕ} (S : Particles N) (P : ((Fin N → Space) → ℝ) → Prop) : Particles N :=
  { S with Allowed := fun ψ => S.Allowed ψ ∧ P ψ }

/-- The same particles, with `V` added to their potential energy. -/
def Particles.perturb {N : ℕ} (S : Particles N) (V : (Fin N → Space) → ℝ) : Particles N :=
  { S with potential := fun x => S.potential x + V x }

/-- The energy levels, by the min-max principle. They are counted from 0, with multiplicity. -/
noncomputable def Particles.level {N : ℕ} (S : Particles N) (k : ℕ) : ℝ :=
  sInf {E | ∃ ψ : Fin (k + 1) → (Fin N → Space) → ℝ, ∀ c : Fin (k + 1) → ℝ, ∑ a, c a ^ 2 = 1 →
    S.IsState (∑ a, c a • ψ a) ∧ S.energy (∑ a, c a • ψ a) ≤ E}

noncomputable def mean {N : ℕ} (f ψ : (Fin N → Space) → ℝ) : ℝ :=
  ∫ x, f x * ψ x ^ 2

/-- The value of `A` in the ground state, or its least value if there are several: the lower limit of
`A ψ` as the energy of `ψ` tends to the lowest. -/
noncomputable def Particles.groundValue {N : ℕ} (S : Particles N) (A : ((Fin N → Space) → ℝ) → ℝ) : ℝ :=
  sSup {a | ∃ ε > 0, ∀ ψ, S.IsState ψ → S.energy ψ ≤ S.groundEnergy + ε → a ≤ A ψ}

noncomputable def nuclei : List (ℝ × Space) :=
  [(8, !₂[0, 0, 0.0304]), (7, !₂[0, 0, -0.0033]), (6, !₂[0, 0, -0.0366])]

noncomputable def united : List (ℝ × Space) :=
  [(21, !₂[0, 0, 0])]

noncomputable def quantity : ℝ :=
  (molecule 21 11 nuclei).groundEnergy - nuclearRepulsion nuclei
    - (molecule 21 11 united).groundEnergy

def Claim (bound : ℝ) : Prop :=
  bound ≤ quantity
```

## Numerical facts

These assertions were checked in ball arithmetic. The proof assumes them, as the proposition `Facts` about exact real numbers, with their definitions in the namespace `Numerics`. A body of `...` stands for an array in the certificate.

```python
bits = 64
# s = 0 is the united atom and s = 1 the molecule.
def sizes(i: Nat) -> Nat: ...
J = sizes(0)
NL = sizes(1)
NK = sizes(2)
NH = sizes(3)
NB = sizes(4)
NP = sizes(5)
NG = sizes(6)
NC = sizes(7)
def nZ(n: Nat) -> Real:
    return 8 if n == 0 else (7 if n == 1 else 6)
def nR(n: Nat) -> Real:
    return 0.0304 if n == 0 else (0.0033 if n == 1 else 0.0366)
def nS(n: Nat) -> Real:
    return 1 if n == 0 else -1

# ---- Upper bounds: one Slater determinant of Gaussians.
def ga(s: Nat, a: Nat) -> Real: ...
def gc(s: Nat, a: Nat, k: Nat) -> Real: ...
def c0(s: Nat, i: Nat, a: Nat) -> Real: ...
assert all(0 < ga(s, a) for s in range(2) for a in range(NG))
@table(2, NG, NG)
def gp(s: Nat, a: Nat, b: Nat) -> Real:
    return ga(s, a) + ga(s, b)
@table(2, NG, NG, 3)
def gP(s: Nat, a: Nat, b: Nat, k: Nat) -> Real:
    return (ga(s, a) * gc(s, a, k) + ga(s, b) * gc(s, b, k)) / gp(s, a, b)
def gd(s: Nat, a: Nat, b: Nat) -> Real:
    return sum((gc(s, a, k) - gc(s, b, k))**2 for k in range(3))
def gm(s: Nat, a: Nat, b: Nat) -> Real:
    return ga(s, a) * ga(s, b) / gp(s, a, b)
@table(2, NG, NG)
def gS(s: Nat, a: Nat, b: Nat) -> Real:
    return exp(-gm(s, a, b) * gd(s, a, b)) * sqrt(pi / gp(s, a, b))**3
def bo(p: Real, d: Real) -> Real:
    return 2 / sqrt(pi) * sqrt(p) * boys(0, p * d)
@table(2, NG, NG)
def gH(s: Nat, a: Nat, b: Nat) -> Real:
    return gS(s, a, b) * (gm(s, a, b) * (3 - 2 * gm(s, a, b) * gd(s, a, b)) - sum(nZ(n) * bo(gp(s, a, b), gP(s, a, b, 0)**2 + gP(s, a, b, 1)**2 + (gP(s, a, b, 2) - s * nS(n) * nR(n))**2) for n in range(3)))
@table(2, 21, NG)
def sc(s: Nat, i: Nat, b: Nat) -> Real:
    return sum(c0(s, i, a) * gS(s, a, b) for a in range(NG))
@table(2, 21, NG)
def oC(s: Nat, i: Nat, a: Nat) -> Real:
    return (c0(s, i, a) - sum((sum(sc(s, i, b) * oC(s, j, b) for b in range(NG)) if i // 11 == j // 11 else 0) * oC(s, j, a) for j in range(i))) / sqrt(sum(sc(s, i, b) * c0(s, i, b) for b in range(NG)) - sum((sum(sc(s, i, b) * oC(s, j, b) for b in range(NG)) if i // 11 == j // 11 else 0)**2 for j in range(i)))
assert all(0 < sum(oC(s, i, a) * oC(s, i, b) * gS(s, a, b) for a in range(NG) for b in range(NG)) for s in range(2) for i in range(21))
@table(2, 2, NG, NG)
def dm(s: Nat, t: Nat, a: Nat, b: Nat) -> Real:
    return sum((oC(s, i, a) * oC(s, i, b) if i // 11 == t else 0) for i in range(21))
@table(2, NG, NG)
def dT(s: Nat, a: Nat, b: Nat) -> Real:
    return dm(s, 0, a, b) + dm(s, 1, a, b)
def eri(s: Nat, a: Nat, b: Nat, c: Nat, d: Nat) -> Real:
    return gS(s, a, b) * gS(s, c, d) * bo(gp(s, a, b) * gp(s, c, d) / (gp(s, a, b) + gp(s, c, d)), sum((gP(s, a, b, k) - gP(s, c, d, k))**2 for k in range(3)))
def d2(s: Nat, a: Nat, b: Nat, c: Nat, d: Nat) -> Real:
    return dT(s, a, b) * dT(s, c, d) - sum(dm(s, t, a, d) * dm(s, t, b, c) for t in range(2))
@table(2)
def EU(s: Nat) -> Real:
    return sum(dT(s, a, b) * gH(s, a, b) for a in range(NG) for b in range(NG)) + sum((1 if a == b else 2) * sum((0.5 if c == d else 1) * ((d2(s, a, b, c, d) + d2(s, a, b, d, c)) * eri(s, a, b, c, d)) for c in range(NG) for d in range(c + 1)) for a in range(NG) for b in range(a + 1)) / 2

# ---- Lower bounds. Radial cells and Legendre polynomials.
def rr(j: Nat) -> Real: ...
assert rr(0) == 0 and rr(1) < 0.001 and 3 <= NL and 0 < J and all(rr(j) < rr(j + 1) for j in range(J))
@table(J)
def hh(j: Nat) -> Real:
    return rr(j + 1) - rr(j)
def rm(j: Nat) -> Real:
    return (rr(j) + rr(j + 1)) / 2
@table(NL, NL)
def zc(l: Nat, n: Nat) -> Real:
    return (1 if n == l else 0) if l < 2 else (2 * real(l) - 1) / l * (0 if n == 0 else zc(l - 1, n - 1)) - (real(l) - 1) / l * zc(l - 2, n)
@table(NL, NL, NL)
def tri(p: Nat, q: Nat, l: Nat) -> Real:
    return (2 * real(p) + 1) * (2 * real(q) + 1) * sum(zc(p, a) * zc(q, b) * zc(l, c) * ((1 + (-1)**(a + b + c)) / (2 * (real(a + b + c) + 1))) for a in range(NL) for b in range(NL) for c in range(NL))
# A pair potential of finite rank, below 1/r.
def Lk(k: Nat) -> Nat: ...
def gam0(s: Nat, k: Nat, j: Nat) -> Real: ...
@table(2, NK, J)
def gam(s: Nat, k: Nat, j: Nat) -> Real:
    return gam0(s, k, j)
def lo(n: Nat) -> Real: ...
def hi(n: Nat) -> Real: ...
assert lo(1) == -1 and hi(1) == 1 and all(n == 0 or (lo(4 * n) == lo(n) and lo(4 * n + 1) == hi(4 * n) and lo(4 * n + 2) == hi(4 * n + 1) and lo(4 * n + 3) == hi(4 * n + 2) and hi(4 * n + 3) == hi(n)) for n in range(512))
@table(2048)
def cm(n: Nat) -> Real:
    return (lo(n) + hi(n)) / 2
@table(2048)
def cw(n: Nat) -> Real:
    return (hi(n) - lo(n)) / 2
@table(2048, NL, NL)
def ty(n: Nat, l: Nat, k: Nat) -> Real:
    return sum(zc(l, a) * (cm(n)**(a - k) * choose(a, k)) for a in range(NL))
@table(2048, NL)
def te(n: Nat, l: Nat) -> Real:
    return sum(abs(ty(n, l, 2 + k)) * cw(n)**(2 + k) for k in range(NL - 2))
def tangent(a: Real, d: Real) -> Real:
    return a * (3 - a * a * d) / 2
def pair(s: Nat, i: Nat, j: Nat) -> Nat:
    @table(NL)
    def w(l: Nat) -> Real:
        return (2 * real(l) + 1) * sum((gam(s, k, i) * gam(s, k, j) if Lk(k) == l else 0) for k in range(NK))
    A0 = rr(i + 1)**2 + rr(j)**2
    A1 = rr(i + 1)**2 + rr(j + 1)**2
    B0 = 2 * rr(i + 1) * rr(j)
    B1 = 2 * rr(i + 1) * rr(j + 1)
    def mg(n: Nat) -> Real:
        a = 1 / sqrt(max(A0 - B0 * cm(n), A1 - B1 * cm(n)))
        v = sum(w(l) * ty(n, l, 1) for l in range(NL)) * cw(n)
        return min(tangent(a, max(A0 - B0 * lo(n), A1 - B1 * lo(n))) + v, tangent(a, max(A0 - B0 * hi(n), A1 - B1 * hi(n))) - v) - sum(w(l) * ty(n, l, 0) + abs(w(l)) * te(n, l) for l in range(NL))
    return 1 if all(0 < mg(4 * 1 + p) or all(0 < mg(4 * (4 * 1 + p) + q) or all(0 < mg(4 * (4 * (4 * 1 + p) + q) + t) or all(0 < mg(4 * (4 * (4 * (4 * 1 + p) + q) + t) + u) or all(0 < mg(4 * (4 * (4 * (4 * (4 * 1 + p) + q) + t) + u) + z) for z in range(4)) for u in range(4)) for t in range(4)) for q in range(4)) for p in range(4)) else 0
assert all(pair(s, i, j) == 1 for s in range(2) for i in range(J) for j in range(i + 1))

# The nuclei's potential on spheres.
def cc(i: Nat) -> Real: ...
def par(q: Nat, j: Nat) -> Real: ...
assert cc(0) == -1 and cc(NC) == 1 and all(-1 <= cc(i) and cc(i) < cc(i + 1) and cc(i + 1) <= 1 for i in range(NC))
def M0(n: Nat, j: Nat) -> Real:
    return max(rr(j), nR(n))
def M1(n: Nat, j: Nat) -> Real:
    return max(rr(j + 1), nR(n))
def T0(n: Nat, j: Nat) -> Real:
    return min(rr(j), nR(n)) / M1(n, j)
def T1(n: Nat, j: Nat) -> Real:
    return min(1, min(rr(j + 1), nR(n)) / M0(n, j))
def Q0(x: Real, y: Real) -> Real:
    return max(0, max(x, -y))**2
def Q1(x: Real, y: Real) -> Real:
    return max(x**2, y**2)
def den(t: Real, c: Real) -> Real:
    return 1 - t * c + sqrt((1 - t)**2 + 2 * t * (1 - c))
def F0(t: Real, x: Real, y: Real) -> Real:
    return sqrt(1 - Q1(x, y)) * t / max(den(t, x), 0.000000001)
def F1(t: Real, x: Real, y: Real) -> Real:
    return t if y == 1 and 0.999 < t else min(t, sqrt(1 - Q0(x, y)) * t / den(t, y))
def GL(t: Real, u: Real, m: Real, M: Real, x: Real, y: Real) -> Real:
    return t**2 * Q0(x, y) * F0(t, x, y) / M - u * (1 - t + u * (1 + y)) * sqrt(1 - Q0(x, y)) * F1(u, x, y)**2 / 2 / m
def GU(t: Real, u: Real, m: Real, M: Real, x: Real, y: Real) -> Real:
    return u**2 * Q1(x, y) * F1(u, x, y) / m - t * (1 - u + t * (1 + x)) * sqrt(1 - Q1(x, y)) * F0(t, x, y)**2 / 2 / M
def HL(n: Nat, j: Nat, x: Real, y: Real) -> Real:
    return GL(T0(n, j), T1(n, j), M0(n, j), M1(n, j), x, y)
def HU(n: Nat, j: Nat, x: Real, y: Real) -> Real:
    return GU(T0(n, j), T1(n, j), M0(n, j), M1(n, j), x, y)
@table(J, NC)
def FB(j: Nat, i: Nat) -> Real:
    return max(8 * HU(0, j, cc(i), cc(i + 1)) - 7 * HL(1, j, -cc(i + 1), -cc(i)) - 6 * HL(2, j, -cc(i + 1), -cc(i)), 7 * HU(1, j, -cc(i + 1), -cc(i)) + 6 * HU(2, j, -cc(i + 1), -cc(i)) - 8 * HL(0, j, cc(i), cc(i + 1)))
assert all(j == 0 or (all(0 < par(q, j) for q in range(4)) and all(FB(j, i) <= par(4, j) for i in range(NC))) for j in range(J))
@table(J)
def FI(j: Nat) -> Real:
    return sum((cc(i + 1) - cc(i)) * FB(j, i)**2 for i in range(NC)) / 2
@table(J)
def FC(j: Nat) -> Real:
    return sum((cc(i + 1) - cc(i)) * (FB(j, i)**2 * Q1(cc(i), cc(i + 1))) for i in range(NC)) / 2
@table(J)
def FS(j: Nat) -> Real:
    return sum((cc(i + 1) - cc(i)) * (FB(j, i)**2 * (1 - Q0(cc(i), cc(i + 1)))) for i in range(NC)) / 2
def xa(r: Real) -> Real:
    return sum(nZ(n) * nS(n) * (min(r, nR(n))**3 / nR(n)**2) for n in range(3))
def w1(j: Nat) -> Real:
    return xa(rr(j)) / rr(j)**2
def e1(j: Nat) -> Real:
    return sum(nZ(n) * (min(rr(j + 1), nR(n))**3 - min(rr(j), nR(n))**3) / nR(n)**2 for n in range(3)) / rr(j)**2 + abs(xa(rr(j))) * (1 / rr(j)**2 - 1 / rr(j + 1)**2)
def W1(j: Nat) -> Real:
    return abs(w1(j)) + e1(j)
def wl(j: Nat) -> Real:
    return sum(nZ(n) * (T0(n, j)**2 / M1(n, j)) for n in range(3))
def wh(j: Nat) -> Real:
    return sum(nZ(n) * (T1(n, j)**2 / M0(n, j)) for n in range(3))
@table(2, J)
def aT(s: Nat, j: Nat) -> Real:
    return 0 if s == 0 or j == 0 else par(0, j) + par(1, j) + par(4, j) / 3
@table(2, J)
def bT(s: Nat, j: Nat) -> Real:
    return 0 if s == 0 or j == 0 else 6 * par(1, j) + 3 * par(4, j) + par(2, j) + W1(j) + wh(j) + par(3, j)
def dl(s: Nat, l: Nat, j: Nat) -> Real:
    return 0 if s == 0 or j == 0 or 3 <= l else (FI(j) / par(0, j) + e1(j) / 24 + (wh(j) - wl(j)) / 100 - bT(s, j) if l == 0 else ((FI(j) + 3 * FS(j)) / 2 / par(1, j) + W1(j)**2 / par(2, j) - wl(j) / 5 + 18 / 175 * wh(j)**2 / par(3, j) - bT(s, j) - 2 * aT(s, j) if l == 1 else 5 * (wh(j) - wl(j)) - 6 * par(0, j) - par(3, j)))
def oz(s: Nat, j: Nat) -> Real:
    return 0 if s == 0 or j == 0 else 0.6 * wh(j) + (3 * FC(j) - 3 * FS(j) / 2) / par(1, j) + 9 / 175 * wh(j)**2 / par(3, j) + 8 * e1(j)
def o1(s: Nat, j: Nat) -> Real:
    return 0 if s == 0 or j == 0 else w1(j) / sqrt(3)
def o2(s: Nat, j: Nat) -> Real:
    return 0 if s == 0 or j == 0 else (wl(j) + wh(j)) / 2 / sqrt(5)
def v0(s: Nat, j: Nat) -> Real:
    return 0 if j == 0 else sum(nZ(n) * (1 / (s * nR(n)) if rr(j) < s * nR(n) else rm(j) / (rr(j) * rr(j + 1))) for n in range(3))
def v1(s: Nat, j: Nat) -> Real:
    return 0 if j == 0 else sum(nZ(n) * (0 if rr(j) < s * nR(n) else -1 / (rr(j) * rr(j + 1))) for n in range(3))
def zz(j: Nat) -> Real:
    return 21 if j == 0 else 0

# The particle-hole certificate.
def lh(i: Nat) -> Nat: ...
def chi0(n: Nat, j: Nat) -> Real: ...
def fc(s: Nat, k: Nat, i: Nat, n: Nat) -> Real: ...
def b0(s: Nat, k: Nat, i: Nat, l: Nat, n: Nat) -> Real: ...
def pw(s: Nat, k: Nat, i: Nat) -> Real: ...
def alp(s: Nat, k: Nat, i: Nat) -> Real: ...
def eta(s: Nat, k: Nat) -> Real: ...
def ck0(s: Nat, k: Nat) -> Real: ...
def mu(s: Nat) -> Real: ...
def pv0(s: Nat, l: Nat, n: Nat, j: Nat) -> Real: ...
def jv0(s: Nat, l: Nat, n: Nat, j: Nat) -> Real: ...
def ck(s: Nat, k: Nat) -> Real:
    return ck0(s, k) if Lk(k) == 0 else 0
@table(NB, J)
def chi(n: Nat, j: Nat) -> Real:
    return 0 if j == 0 else chi0(n, j)
def pv(s: Nat, l: Nat, n: Nat, j: Nat) -> Real:
    return 0 if j == 0 else pv0(s, l, n, j)
def jv(s: Nat, l: Nat, n: Nat, j: Nat) -> Real:
    return 0 if j == 0 else jv0(s, l, n, j)
@table(2, NK, NH, J)
def phi(s: Nat, k: Nat, i: Nat, j: Nat) -> Real:
    return sum(fc(s, k, i, n) * chi(n, j) for n in range(NB))
@table(2, NK, NH, NH)
def ff(s: Nat, k: Nat, i: Nat, t: Nat) -> Real:
    return sum(hh(j) * (phi(s, k, i, j) * phi(s, k, t, j)) for j in range(J))
@table(2, NK, NH)
def ov(s: Nat, k: Nat, i: Nat) -> Real:
    return sum(hh(j) * (phi(s, k, i, j) * sum(b0(s, k, i, lh(i), n) * chi(n, j) for n in range(NB))) for j in range(J)) / ff(s, k, i, i)
@table(2, NK, NH, NL, NB)
def bc(s: Nat, k: Nat, i: Nat, l: Nat, n: Nat) -> Real:
    return b0(s, k, i, l, n) - (ov(s, k, i) * fc(s, k, i, n) if l == lh(i) else 0)
@table(2, NK, NH, NL, J)
def bet(s: Nat, k: Nat, i: Nat, l: Nat, j: Nat) -> Real:
    return sum(bc(s, k, i, l, n) * chi(n, j) for n in range(NB))
@table(2, NK, NH, NH)
def bb(s: Nat, k: Nat, i: Nat, t: Nat) -> Real:
    return sum(sum(hh(j) * (bet(s, k, i, l, j) * bet(s, k, t, l, j)) for j in range(J)) * tri(Lk(k), l, lh(i)) for l in range(NL))
assert all(lh(i) < NL for i in range(NH)) and all(Lk(k) < NL and all(0 < eta(s, k) and sum((2 * real(lh(i)) + 1) * pw(s, k, i) for i in range(NH)) <= 1 and all(0 < ff(s, k, i, i) and 0 < pw(s, k, i) and 0 <= alp(s, k, i) and alp(s, k, i) <= 1 for i in range(NH)) for s in range(2)) for k in range(NK))
def co(s: Nat, k: Nat, i: Nat) -> Real:
    return (2 + eta(s, k) + 1 / eta(s, k)) / pw(s, k, i)
@table(2, NK, NH, NL, J)
def PV(s: Nat, k: Nat, i: Nat, l: Nat, j: Nat) -> Real:
    return tri(Lk(k), lh(i), l) * ((1 + eta(s, k)) / 2 * sum((ff(s, k, i, t) if lh(i) == lh(t) else 0) * bet(s, k, t, l, j) for t in range(NH)) - gam(s, k, j) * phi(s, k, i, j) - co(s, k, i) * alp(s, k, i) * ff(s, k, i, i) * bet(s, k, i, l, j))
@table(2, NK, NH, J)
def HV(s: Nat, k: Nat, i: Nat, j: Nat) -> Real:
    return sum(tri(Lk(k), l, lh(i)) * (gam(s, k, j) * bet(s, k, i, l, j)) for l in range(NL)) - (1 + eta(s, k)) / 2 * sum((bb(s, k, i, t) if lh(i) == lh(t) else 0) * phi(s, k, t, j) for t in range(NH)) + co(s, k, i) * (1 - alp(s, k, i)) * bb(s, k, i, i) * phi(s, k, i, j)
@table(2, NL, J, NB)
def XT(s: Nat, l: Nat, j: Nat, n: Nat) -> Real:
    return sum((fc(s, k, i, n) if lh(i) == l else 0) * HV(s, k, i, j) + bc(s, k, i, l, n) * PV(s, k, i, l, j) for k in range(NK) for i in range(NH))
@table(2, J)
def UU(s: Nat, j: Nat) -> Real:
    return sum(ck(s, k) * gam(s, k, j) - (2 * real(Lk(k)) + 1) / 2 * gam(s, k, j)**2 for k in range(NK))
def CK(s: Nat, k: Nat) -> Real:
    return ck(s, k)**2 / 2 + sum((2 * real(lh(i)) + 1) * (2 * co(s, k, i) * (1 - alp(s, k, i)) * ff(s, k, i, i) * bb(s, k, i, i)) for i in range(NH))

# The one-electron inequality.
def ll(l: Nat) -> Real:
    return real(l) * (real(l) + 1)
def PA(s: Nat, l: Nat, j: Nat) -> Real:
    return ll(l) * ((0 if j == 0 else 1 / (2 * rm(j)**2)) - aT(s, j)) - bT(s, j) - dl(s, l, j) - v0(s, j) + UU(s, j) - mu(s)
def PB(s: Nat, l: Nat, j: Nat) -> Real:
    return ll(l) * (0 if j == 0 else -1 / rm(j)**3) - v1(s, j)
def PX(s: Nat, j: Nat) -> Real:
    return (abs(oz(s, j)) + abs(o1(s, j)) + abs(o2(s, j))) * hh(j)**2
@table(2, NL, J)
def kap(s: Nat, l: Nat, j: Nat) -> Real:
    return 1 / 2 - zz(j) * hh(j) - (max(0, -PA(s, l, j)) + abs(PB(s, l, j)) * (hh(j) + rm(j)) / 2) * hh(j)**2 - PX(s, j)
def PD(s: Nat, l: Nat, j: Nat) -> Real:
    return (PA(s, l, j) - abs(PB(s, l, j)) * hh(j)**2 / (2 * rm(j))) / hh(j)
def lk(s: Nat, l: Nat, j: Nat) -> Real:
    return 2 * kap(s, l, j) / hh(j)
def KK(s: Nat, l: Nat, j: Nat) -> Real:
    return lk(s, l, j) if j == 0 else lk(s, l, j) * lk(s, l, j - 1) / (lk(s, l, j) + lk(s, l, j - 1))
def MM(s: Nat, l: Nat, i: Nat, j: Nat) -> Real:
    return sum(chi(n, i) * XT(s, l, j, n) for n in range(NB)) + (PD(s, l, j) + KK(s, l, j) / hh(j)**2 + (KK(s, l, j + 1) / hh(j)**2 if j + 1 < J else 0) if i == j else 0) - (2 * KK(s, l, j) / (hh(i) * hh(j)) if i + 1 == j else 0)
assert all(0 < kap(s, l, j) for s in range(2) for l in range(NL) for j in range(J))
assert all(aT(s, j) <= 1 / (2 * rr(j + 1)**2) and 0 <= (ll(NL) / 2 - zz(j) * rr(j + 1)) / rr(j + 1)**2 - ll(NL) * aT(s, j) - bT(s, j) - v0(s, j) - abs(v1(s, j)) * hh(j) / 2 + UU(s, j) - mu(s) for s in range(2) for j in range(J))
assert 1 <= rr(J) and all(21 / (rr(J) - 0.04) + mu(s) <= 0 for s in range(2))
def JM(s: Nat, l: Nat, i: Nat, k: Nat, j: Nat) -> Real:
    return (MM(s, l, i, j) if l == k else 0) + sum(jv(s, l, n, i) * jv(s, k, n, j) for n in range(3 * NP)) - ((2 * o1(s, j) if l == 0 and k == 1 else (2 * o2(s, j) if l == 0 and k == 2 else (oz(s, j) if l == 1 and k == 1 else 0))) / hh(j) if i == j else 0)
assert all(l == 0 or psd(J, lambda i, j: MM(s, l, i, j) + sum(pv(s, l, n, i) * pv(s, l, n, j) for n in range(NP))) for s in range(2) for l in range(NL))
assert all(psd(J * 3, lambda i, j: JM(s, i // J, i % J, j // J, j % J)) for s in range(2))
def CP(s: Nat) -> Real:
    return sum((0 if l < 3 and m == 0 else 1) * sum(2 * sum(hh(j) * (pv(s, l, n, j) * pv(s, l, n, j)) for j in range(J)) for n in range(NP)) for l in range(NL) for m in range(2 * l + 1)) + sum(2 * sum(hh(j) * (jv(s, l, n, j) * jv(s, l, n, j)) for l in range(3) for j in range(J)) for n in range(3 * NP))
def EL(s: Nat) -> Real:
    return 21 * mu(s) - (sum(CK(s, k) for k in range(NK)) + CP(s))
assert 56.8337 < show(EL(1)) - show(EU(0)) and show(EU(1)) - show(EL(0)) < 79.3262
```

The certificate's arrays, by value or by size: Lk: 98; lh = [0, 0, 1, 1, 2, 2]; chi0: 37 × 1800; gam0: 2 × 98 × 1800; fc: 2 × 98 × 6 × 37; b0: 2 × 98 × 6 × 11 × 37; pw: 2 × 98 × 6; alp: 2 × 98 × 6; eta: 2 × 98; ck0: 2 × 98; mu = [-0.2568053436776601, -0.45786018350320096]; pv0: 2 × 11 × 4 × 1800; jv0: 2 × 3 × 12 × 1800; ga: 2 × 110; gc: 2 × 110 × 3; c0: 2 × 21 × 110; rr: 1801; cc: 513; lo: 2048; hi: 2048; par: 5 × 1800; sizes = [1800, 11, 98, 6, 37, 4, 110, 512].

The calls to `show` printed:

```text
[-759.7244704584245554301880 +/- 2.57e-5]
[-702.8906699659820664916055 +/- 5.28e-14]
[-768.2021551214961567199957 +/- 8.66e-14]
[-688.8760101585142828217734 +/- 2.15e-5]
```

## Proof

Comments that start with `-->` or `/->` are Lean's own output: what is new in the first goal and its hypotheses before the next tactic, apart from very long entries. In them, … is a subterm that hasn't changed since that goal or hypothesis was last shown.

```lean
set_option autoImplicit false
noncomputable section
open MeasureTheory Finset
open scoped RealInnerProductSpace
abbrev S2 := Metric.sphere (0:Space) 1
def σ0 : Measure S2 := (volume : Measure Space).toSphere
instance : IsFiniteMeasure σ0 := by unfold σ0; infer_instance
instance : σ0.IsOpenPosMeasure := by unfold σ0; infer_instance
def ar : ℝ := σ0.real Set.univ
lemma ar_pos : 0<ar := by
  have : NeZero σ0 := ⟨Measure.toSphere_ne_zero _⟩
  exact measureReal_univ_pos
def sI (f : S2→ℝ) : ℝ := (∫ x, f x ∂σ0)/ar
lemma sint {f : S2→ℝ} (h : Continuous f) : Integrable f σ0 := h.integrable_of_hasCompactSupport (.of_compactSpace _)
lemma sI_add {f g : S2→ℝ} (h : Continuous f) (k : Continuous g) : sI (fun x => f x+g x)=sI f+sI g := by
  simp only [sI,integral_add (sint h) (sint k),add_div]
lemma sI_sub {f g : S2→ℝ} (h : Continuous f) (k : Continuous g) : sI (fun x => f x-g x)=sI f-sI g := by
  simp only [sI,integral_sub (sint h) (sint k),sub_div]
lemma sI_mul (c : ℝ) (f : S2→ℝ) : sI (fun x => c*f x)=c*sI f := by
  simp only [sI,integral_const_mul,mul_div_assoc]
@[simp] lemma sI_const (c : ℝ) : sI (fun _ => c)=c := by
  simp only [sI,integral_const]; exact mul_div_cancel_left₀ _ ar_pos.ne'
lemma sI_sum {ι : Type} (s : Finset ι) {f : ι→S2→ℝ} (h : ∀ i, Continuous (f i)) : sI (fun x => ∑ i∈s, f i x)=∑ i∈s, sI (f i) := by
  simp only [sI,integral_finset_sum s (fun i _ => sint (h i)),sum_div]
lemma sI_eq {f : S2→ℝ} (g : S2→ℝ) (h : ∀ x, f x=g x) : sI f=sI g := congrArg _ (funext h)
lemma sI_le (f g : S2→ℝ) (h : ∀ x, f x≤g x) (a : Continuous f := by fun_prop) (b : Continuous g := by fun_prop) : sI f≤ sI g :=
  div_le_div_of_nonneg_right (integral_mono (sint a) (sint b) h) ar_pos.le
lemma sI_nn {f : S2→ℝ} (h : ∀ x, 0≤f x) : 0≤ sI f := div_nonneg (integral_nonneg h) ar_pos.le
lemma sI_zero {f : S2→ℝ} (c : Continuous f) (h : ∀ x, 0≤f x) (z : sI f=0) (x) : f x=0 := by
  have := (integral_eq_zero_iff_of_nonneg h (sint c)).1 (by simpa [sI,ar_pos.ne'] using z)
  --> this : f =ᵐ[σ0] 0
  exact congrFun (Measure.eq_of_ae_eq this c continuous_const) x
open Lean.Parser.Tactic in
macro "slin" l:(location)? : tactic => `(tactic| simp (disch := (intros; fun_prop)) only [sI_add,sI_sub,sI_mul,sI_const,sI_sum] $[$l]?)
def rot (U : Space ≃ₗᵢ[ℝ] Space) (x : S2) : S2 := ⟨U x, by simp⟩
open Pointwise in
lemma sI_rot (U : Space ≃ₗᵢ[ℝ] Space) {f : S2→ℝ} (h : Continuous f) : sI (fun x => f (rot U x))=sI f := by
  have c : Continuous (rot U) := by unfold rot; /-> ⊢ Continuous fun x => ⟨U ↑x, ⋯⟩ -/ fun_prop
  have : σ0.map (rot U)=σ0 := by
    ext s hs
    --> s : Set ↑S2;  hs : MeasurableSet s  ⊢ (Measure.map (rot U) σ0) s = σ0 s
    rw [Measure.map_apply c.measurable hs,σ0,Measure.toSphere_apply' _ hs,Measure.toSphere_apply' _ (c.measurable hs)]
    --> ⊢ ↑(Module.finrank ℝ Space) * volume (Set.Ioo 0 1 • Subtype.val '' rot U ⁻¹' s) = ↑(Module.finrank ℝ Space) * volume (Set.Ioo 0 1 • Subtype.val '' s)
    congr 1
    --> ⊢ volume (Set.Ioo 0 1 • Subtype.val '' rot U ⁻¹' s) = volume (Set.Ioo 0 1 • Subtype.val '' s)
    refine Eq.trans ?_ (U.measurePreserving.measure_preimage_emb U.toHomeomorph.measurableEmbedding _)
    --> ⊢ volume (Set.Ioo 0 1 • Subtype.val '' rot U ⁻¹' s) = volume (⇑U ⁻¹' (Set.Ioo 0 1 • Subtype.val '' s))
    congr 1; ext x; constructor
    --> x : Space
    --> ⊢ x ∈ Set.Ioo 0 1 • Subtype.val '' rot U ⁻¹' s → x ∈ ⇑U ⁻¹' (Set.Ioo 0 1 • Subtype.val '' s)
    · rintro ⟨t,ht,_,⟨y,hy,rfl⟩,rfl⟩; /-> t : ℝ;  ht : t ∈ Set.Ioo 0 1;  y : ↑(Metric.sphere 0 1);  hy : y ∈ rot U ⁻¹' s  ⊢ (fun x1 x2 => x1 • x2) t ↑y ∈ ⇑U ⁻¹' (Set.Ioo 0 1 • Subtype.val '' s) -/ exact ⟨t,ht,_,⟨_,hy,rfl⟩,by simp [rot]⟩
    --> x : Space
    --> ⊢ x ∈ ⇑U ⁻¹' (Set.Ioo 0 1 • Subtype.val '' s) → x ∈ Set.Ioo 0 1 • Subtype.val '' rot U ⁻¹' s
    · rintro ⟨t,ht,_,⟨y,hy,rfl⟩,e⟩
      --> t : ℝ;  ht : t ∈ Set.Ioo 0 1;  y : ↑(Metric.sphere 0 1);  hy : y ∈ s
      --> e : (fun x1 x2 => x1 • x2) t ↑y = U x
      exact ⟨t,ht,_,⟨rot U.symm y,by simpa [rot] using hy,rfl⟩,U.injective (by simpa [rot] using e)⟩
  unfold sI; /-> ⊢ (∫ (x : ↑S2), (fun x => f (rot U x)) x ∂σ0) / ar = (∫ (x : ↑S2), f x ∂σ0) / ar -/ rw [←integral_map c.aemeasurable h.aestronglyMeasurable,this]
lemma sI_deriv {F G : ℝ→S2→ℝ} (c : ∀ t, Continuous (F t)) (d : Continuous fun p : ℝ×S2 => G p.1 p.2)
    (h : ∀ t x, HasDerivAt (F · x) (G t x) t) (t) : HasDerivAt (fun t => sI (F t)) (sI (G t)) t := …  -- left out, as it's proved elsewhere
lemma sI_skew (a b : Space) {f : Space→ℝ} {g : S2→Space→L[ℝ]ℝ} (h : ∀ x:S2, HasFDerivAt f (g x) x) (c : Continuous g) :
    sI (fun x => g x (⟪b,x.1⟫•a-⟪a,x.1⟫•b))=0 := by
  let A : Space→L[ℝ]Space := (innerSL ℝ b).smulRight a-(innerSL ℝ a).smulRight b
  have hA : star A= -A := by
    symm; apply (ContinuousLinearMap.eq_adjoint_iff _ _).2; intro x y
    --> x y : Space  ⊢ ⟪(-A) x, y⟫ = ⟪x, A y⟫
    simp [A,inner_sub_left,inner_sub_right,inner_smul_left,inner_smul_right,real_inner_comm x]; /-> ⊢ ⟪x, a⟫ * ⟪b, y⟫ - ⟪x, b⟫ * ⟪a, y⟫ = ⟪b, y⟫ * ⟪x, a⟫ - ⟪a, y⟫ * ⟪x, b⟫ -/ ring
  let _ : NormedAlgebra ℚ (Space→L[ℝ]Space) := .restrictScalars ℚ ℝ _
  let U (t:ℝ) := Unitary.linearIsometryEquiv ⟨NormedSpace.exp (t•A),NormedSpace.exp_mem_unitary_of_mem_skewAdjoint (skewAdjoint.smul_mem t hA)⟩
  have cf : Continuous fun x:S2 => f x := continuous_iff_continuousAt.2 fun x => (h x).continuousAt.comp continuousAt_subtype_val
  have cU : Continuous fun p : ℝ×S2 => rot (U p.1) p.2 :=
    Continuous.subtype_mk (show Continuous fun p : ℝ×S2 => NormedSpace.exp (p.1•A) p.2.1 by fun_prop) _
  have := sI_deriv (F := fun t x => f (rot (U t) x)) (G := fun t x => g (rot (U t) x) (A (rot (U t) x)))
    (fun t => cf.comp (cU.comp (Continuous.prodMk_right t))) ((c.comp cU).clm_apply (A.continuous.comp cU.subtype_val))
    (fun t x => (h (rot (U t) x)).comp_hasDerivAt t (f := fun t => NormedSpace.exp (t•A) x.1) (by
      --> t : ℝ;  x : ↑S2  ⊢ HasDerivAt (fun t => (NormedSpace.exp (t • A)) ↑x) (A ↑(rot (U t) x)) t
      exact ((hasDerivAt_exp_smul_const' A t).clm_apply (hasDerivAt_const t x.1)).congr_deriv (by simp; rfl))) 0
  --> this : HasDerivAt (fun t => sI fun x => f ↑(rot (U t) x)) (sI fun x => (g (rot (U 0) x)) (A ↑(rot (U 0) x))) 0
  simp only [sI_rot _ cf] at this
  --> this : HasDerivAt (fun t => sI fun x => f ↑x) (sI fun x => (g (rot (U 0) x)) (A ↑(rot (U 0) x))) 0
  rw [sI_rot (f := fun x => g x (A x)) _ (by fun_prop)] at this
  --> this : HasDerivAt (fun t => sI fun x => f ↑x) (sI fun x => (g x) (A ↑x)) 0
  exact this.unique (hasDerivAt_const _ _)
def dt (a x : S2) : ℝ := ⟪a.1,x.1⟫
@[fun_prop] lemma dt_c (a) : Continuous (dt a) := by unfold dt; fun_prop
lemma dt_comm (a x) : dt a x=dt x a := real_inner_comm _ _
@[simp] lemma dt_self (a) : dt a a=1 := by simp [dt]
lemma dt_mem (a x) : dt a x∈Set.Icc (-1) 1 := abs_le.1 (by simpa [dt] using abs_real_inner_le_norm a.1 x.1)
lemma inn3 (a b : Space) : ⟪a,b⟫=a 0*b 0+a 1*b 1+a 2*b 2 := by simp [PiLp.inner_apply,Fin.sum_univ_three,mul_comm]
lemma sI_div0 (a : Space) {f : Space→ℝ} {g : S2→Space→L[ℝ]ℝ} (h : ∀ x:S2, HasFDerivAt f (g x) x) (c : Continuous g) :
    sI (fun x => g x a-⟪a,x.1⟫*g x x-2*⟪a,x.1⟫*f x)=0 := by
  have cf : Continuous fun x:S2 => f x := continuous_iff_continuousAt.2 fun x => (h x).continuousAt.comp continuousAt_subtype_val
  obtain ⟨F,hF⟩ : ∃ F:S2→ℝ, ∀ x:S2, f x=F x := ⟨_,fun _ => rfl⟩
  simp only [hF] at cf
  --> cf : Continuous fun x => F x
  let e (k:Fin 3) : Space := EuclideanSpace.single k 1
  have H (k) := sI_skew a (e k) (fun x => ((innerSL ℝ (e k)).hasFDerivAt).mul (h x)) (by simp only [hF]; /-> k : Fin 3  ⊢ Continuous fun x => ((innerSL ℝ) (e k)) ↑x • g x + F x • (innerSL ℝ) (e k) -/ fun_prop)
  --> H : ∀ (k : Fin 3), (sI fun x => (((innerSL ℝ) (e k)) ↑x • g x + f ↑x • (innerSL ℝ) (e k)) (⟪e k, ↑x⟫ • a - ⟪a, ↑x⟫ • e k)) = 0
  have := sum_eq_zero (s := univ) fun k _ => H k
  --> this : (∑ x, sI fun x_1 => (((innerSL ℝ) (e x)) ↑x_1 • g x_1 + f ↑x_1 • (innerSL ℝ) (e x)) (⟪e x, ↑x_1⟫ • a - ⟪a, ↑x_1⟫ • e x)) = 0
  rw [←sI_sum _ (by intro k; simp only [hF]; fun_prop)] at this
  --> this : (sI fun x => ∑ i, (((innerSL ℝ) (e i)) ↑x • g x + f ↑x • (innerSL ℝ) (e i)) (⟪e i, ↑x⟫ • a - ⟪a, ↑x⟫ • e i)) = 0
  refine Eq.trans (sI_eq _ fun x => ?_) this
  --> x : ↑S2
  --> ⊢ … = ∑ i, (((innerSL ℝ) (e i)) ↑x • g x + f ↑x • (innerSL ℝ) (e i)) (⟪e i, ↑x⟫ • a - ⟪a, ↑x⟫ • e i)
  have e1 : x.1=x.1 0•e 0+x.1 1•e 1+x.1 2•e 2 := by ext i; /-> i : Fin 3  ⊢ (↑x).ofLp i = ((↑x).ofLp 0 • e 0 + (↑x).ofLp 1 • e 1 + (↑x).ofLp 2 • e 2).ofLp i -/ fin_cases i <;> simp [e]
  have e2 := congrArg (g x) e1
  --> e2 : (g x) ↑x = (g x) ((↑x).ofLp 0 • e 0 + (↑x).ofLp 1 • e 1 + (↑x).ofLp 2 • e 2)
  have e3 := dt_self x
  --> e3 : dt x x = 1
  rw [dt,inn3] at e3
  --> e3 : (↑x).ofLp 0 * (↑x).ofLp 0 + (↑x).ofLp 1 * (↑x).ofLp 1 + (↑x).ofLp 2 * (↑x).ofLp 2 = 1
  rw [e2]; simp [Fin.sum_univ_three,inn3,e]; linear_combination (-g x a)*e3
def tg (f : Space→ℝ) (x : S2) : Space := gradient f x-⟪gradient f x,x.1⟫•x.1
lemma tg_in (f x v) : ⟪tg f x,v⟫=fderiv ℝ f x v-⟪v,x.1⟫*fderiv ℝ f x x := by
  simp [tg,gradient,inner_sub_left,inner_smul_left,real_inner_comm x.1 v,mul_comm]
@[simp] lemma tg_x (f x) : ⟪tg f x,x.1⟫=0 := by simp [tg_in]
notation "C1" => ContDiff ℝ 1
lemma tg_c {f} (h : C1 f) : Continuous (tg f) := by
  have := h.continuous_fderiv one_ne_zero
  --> this : Continuous (fderiv ℝ f)
  unfold tg gradient; /-> ⊢ Continuous fun x => (InnerProductSpace.toDual ℝ Space).symm (fderiv ℝ f ↑x) - ⟪(InnerProductSpace.toDual ℝ Space).symm (fderiv ℝ f ↑x), ↑x⟫ • ↑x -/ fun_prop
attribute [fun_prop] tg_c
lemma tg_add {f g} (h : C1 f) (k : C1 g) (x) : tg (fun x => f x+g x) x=tg f x+tg g x := by
  apply ext_inner_right ℝ; intro v
  --> v : Space  ⊢ ⟪tg (fun x => f x + g x) x, v⟫ = ⟪tg f x + tg g x, v⟫
  simp [inner_add_left,tg_in,fderiv_fun_add (h.differentiable one_ne_zero _) (k.differentiable one_ne_zero _)]; /-> ⊢ (fderiv ℝ f ↑x) v + (fderiv ℝ g ↑x) v - ⟪v, ↑x⟫ * ((fderiv ℝ f ↑x) ↑x + (fderiv ℝ g ↑x) ↑x) = (fderiv ℝ f ↑x) v - ⟪v, ↑x⟫ * (fderiv ℝ f ↑x) ↑x + ((fderiv ℝ g ↑x) v - ⟪v, ↑x⟫ * (fderiv ℝ g ↑x) ↑x) -/ ring
lemma tg_mul {f g} (h : C1 f) (k : C1 g) (x) : tg (fun x => f x*g x) x=f x•tg g x+g x•tg f x := by
  apply ext_inner_right ℝ; intro v
  --> v : Space  ⊢ ⟪tg (fun x => f x * g x) x, v⟫ = ⟪f ↑x • tg g x + g ↑x • tg f x, v⟫
  simp [inner_add_left,inner_smul_left,tg_in,fderiv_fun_mul (h.differentiable one_ne_zero _) (k.differentiable one_ne_zero _)]; /-> ⊢ f ↑x * (fderiv ℝ g ↑x) v + g ↑x * (fderiv ℝ f ↑x) v - ⟪v, ↑x⟫ * (f ↑x * (fderiv ℝ g ↑x) ↑x + g ↑x * (fderiv ℝ f ↑x) ↑x) = f ↑x * ((fderiv ℝ g ↑x) v - ⟪v, ↑x⟫ * (fderiv ℝ g ↑x) ↑x) + g ↑x * ((fderiv ℝ f ↑x) v - ⟪v, ↑x⟫ * (fderiv ℝ f ↑x) ↑x) -/ ring
@[simp] lemma tg_const (c x) : tg (fun _ => c) x=0 := by simp [tg]
lemma tg_sub {f g} (h : C1 f) (k : C1 g) (x) : tg (fun x => f x-g x) x=tg f x-tg g x := by
  rw [eq_sub_iff_add_eq,←tg_add (h.sub k) k]; /-> ⊢ tg (fun x => f x - g x + g x) x = tg f x -/ simp
lemma tg_zon (a : Space) {q : ℝ→ℝ} {d : ℝ} (x : S2) (h : HasDerivAt q d ⟪a,x.1⟫) : tg (fun x => q ⟪a,x⟫) x=d•(a-⟪a,x.1⟫•x.1) := by
  apply ext_inner_right ℝ; intro v
  --> v : Space  ⊢ ⟪tg (fun x => q ⟪a, x⟫) x, v⟫ = ⟪d • (a - ⟪a, ↑x⟫ • ↑x), v⟫
  have : fderiv ℝ (fun x => q ⟪a,x⟫) x.1=_ := (h.comp_hasFDerivAt x.1 (innerSL ℝ a).hasFDerivAt).fderiv
  --> this : fderiv ℝ (fun x => q ⟪a, x⟫) ↑x = d • (innerSL ℝ) a
  simp [tg_in,this,inner_sub_left,inner_smul_left,real_inner_comm x.1 v]; /-> ⊢ d * ⟪a, v⟫ - ⟪↑x, v⟫ * (d * ⟪a, ↑x⟫) = d * (⟪a, v⟫ - ⟪a, ↑x⟫ * ⟪↑x, v⟫) -/ ring
lemma sI_div (a : S2) {q d : ℝ→ℝ} (h : ∀ t∈Set.Icc (-1) 1, HasDerivAt q (d t) t) (c : Continuous d) {g} (k : C1 g) :
    sI (fun x => q (dt a x)*⟪tg g x,a.1⟫)=sI (fun x => (2*dt a x*q (dt a x)-(1-dt a x^2)*d (dt a x))*g x) := by
  have cq : Continuous fun x => q (dt a x) := continuous_iff_continuousAt.2 fun x => (h _ (dt_mem a x)).continuousAt.comp (dt_c a).continuousAt
  have := k.continuous_fderiv one_ne_zero
  --> this : Continuous (fderiv ℝ g)
  have H := sI_div0 a (fun x => ((h _ (dt_mem a x)).comp_hasFDerivAt x.1 (innerSL ℝ a.1).hasFDerivAt).mul (k.differentiable one_ne_zero _).hasFDerivAt)
    ((cq.smul (by fun_prop)).add (by fun_prop))
  --> H : (sI fun x => ((q ∘ inner ℝ ↑a) ↑x • fderiv ℝ g ↑x + g ↑x • d (dt a x) • (innerSL ℝ) ↑a) ↑a - ⟪↑a, ↑x⟫ * ((q ∘ inner ℝ ↑a) ↑x • fderiv ℝ g ↑x + g ↑x • d (dt a x) • (innerSL ℝ) ↑a) ↑x - 2 * ⟪↑a, ↑x⟫ * (q ∘ inner ℝ ↑a * g) ↑x) = 0
  rw [←sub_eq_zero,←sI_sub (by exact cq.mul (by fun_prop)) (by exact ((Continuous.mul (by fun_prop) cq).sub (by fun_prop)).mul (by fun_prop))]
  --> ⊢ (sI fun x => q (dt a x) * ⟪tg g x, ↑a⟫ - (2 * dt a x * q (dt a x) - (1 - dt a x ^ 2) * d (dt a x)) * g ↑x) = 0
  refine Eq.trans (sI_eq _ fun x => ?_) H
  --> x : ↑S2
  --> ⊢ … = ((q ∘ inner ℝ ↑a) ↑x • fderiv ℝ g ↑x + g ↑x • d (dt a x) • (innerSL ℝ) ↑a) ↑a - ⟪↑a, ↑x⟫ * ((q ∘ inner ℝ ↑a) ↑x • fderiv ℝ g ↑x + g ↑x • d (dt a x) • (innerSL ℝ) ↑a) ↑x - 2 * ⟪↑a, ↑x⟫ * (q ∘ inner ℝ ↑a * g) ↑x
  simp [tg_in,dt]; /-> ⊢ q ⟪↑a, ↑x⟫ * ((fderiv ℝ g ↑x) ↑a - ⟪↑a, ↑x⟫ * (fderiv ℝ g ↑x) ↑x) - (2 * ⟪↑a, ↑x⟫ * q ⟪↑a, ↑x⟫ - (1 - ⟪↑a, ↑x⟫ ^ 2) * d ⟪↑a, ↑x⟫) * g ↑x = q ⟪↑a, ↑x⟫ * (fderiv ℝ g ↑x) ↑a + g ↑x * d ⟪↑a, ↑x⟫ - ⟪↑a, ↑x⟫ * (q ⟪↑a, ↑x⟫ * (fderiv ℝ g ↑x) ↑x + g ↑x * (d ⟪↑a, ↑x⟫ * ⟪↑a, ↑x⟫)) - 2 * ⟪↑a, ↑x⟫ * (q ⟪↑a, ↑x⟫ * g ↑x) -/ ring
def ip (f g : Space→ℝ) := sI fun x => f x*g x
def en (f g : Space→ℝ) := sI fun x => ⟪tg f x,tg g x⟫
lemma ip_comm (f g) : ip f g=ip g f := sI_eq _ fun _ => mul_comm _ _
lemma en_comm (f g) : en f g=en g f := sI_eq _ fun _ => real_inner_comm _ _
lemma ip_nn (f) : 0≤ ip f f := sI_nn fun _ => mul_self_nonneg _
lemma en_nn (f) : 0≤ en f f := sI_nn fun _ => real_inner_self_nonneg
def lam (l:ℕ) : ℝ := l*(l+1)
lemma lam_mono : StrictMono lam := fun a b h => by unfold lam; gcongr
lemma lam_nn (l) : 0≤lam l := by unfold lam; positivity
structure Eig (l:ℕ) (f : Space→ℝ) : Prop where
  c : C1 f
  e : ∀ g, C1 g → en f g=lam l*ip f g
lemma Eig.orth {l k f g} (a : Eig l f) (b : Eig k g) (h : l≠k) : ip f g=0 := by
  have := b.e f a.c
  --> this : en g f = lam k * ip g f
  rw [en_comm,a.e g b.c,ip_comm g] at this
  --> this : lam l * ip f g = lam k * ip f g
  exact (mul_eq_mul_right_iff.1 this).resolve_left (lam_mono.injective.ne h)
lemma Eig.add {l f g} (a : Eig l f) (b : Eig l g) : Eig l fun x => f x+g x := by
  obtain ⟨a,c⟩ := a; obtain ⟨b,d⟩ := b
  --> a : C1 f;  c : ∀ (g : Space → ℝ), C1 g → en f g = lam l * ip f g;  b : C1 g
  --> d : ∀ (g_1 : Space → ℝ), C1 g_1 → en g g_1 = lam l * ip g g_1
  refine ⟨a.add b,fun u h => ?_⟩
  --> u : Space → ℝ;  h : C1 u  ⊢ en (fun x => f x + g x) u = lam l * ip (fun x => f x + g x) u
  simp only [en,ip,tg_add a b,inner_add_left,add_mul] at *; slin; rw [c u h,d u h]; /-> c : ∀ (g : Space → ℝ), C1 g → (sI fun x => ⟪tg f x, tg g x⟫) = lam l * sI fun x => f ↑x * g ↑x;  d : ∀ (g_1 : Space → ℝ), C1 g_1 → (sI fun x => ⟪tg g x, tg g_1 x⟫) = lam l * sI fun x => g ↑x * g_1 ↑x  ⊢ ((lam l * sI fun x => f ↑x * u ↑x) + lam l * sI fun x => g ↑x * u ↑x) = lam l * ((sI fun x => f ↑x * u ↑x) + sI fun x => g ↑x * u ↑x) -/ ring
lemma Eig.mul {l f} (a : Eig l f) (c:ℝ) : Eig l fun x => c*f x := by
  obtain ⟨a,d⟩ := a
  --> a : C1 f;  d : ∀ (g : Space → ℝ), C1 g → en f g = lam l * ip f g
  refine ⟨by fun_prop,fun u h => ?_⟩
  --> u : Space → ℝ;  h : C1 u  ⊢ en (fun x => c * f x) u = lam l * ip (fun x => c * f x) u
  simp only [en,ip,tg_mul contDiff_const a,tg_const,smul_zero,add_zero,real_inner_smul_left,mul_assoc] at *; slin; rw [d u h]; /-> d : ∀ (g : Space → ℝ), C1 g → (sI fun x => ⟪tg f x, tg g x⟫) = lam l * sI fun x => f ↑x * g ↑x  ⊢ c * (lam l * sI fun x => f ↑x * u ↑x) = lam l * (c * sI fun x => f ↑x * u ↑x) -/ ring
lemma Eig.sub {l f g} (a : Eig l f) (b : Eig l g) : Eig l fun x => f x-g x := by
  simpa [sub_eq_add_neg] using a.add (b.mul (-1))
lemma Eig.sum {l} {f : ℕ→Space→ℝ} (n) (a : ∀ i, Eig l (f i)) : Eig l fun x => ∑ i∈range n, f i x := by
  induction n with
  --> ⊢ Eig l fun x => ∑ i ∈ range 0, f i x
  | zero => simpa using (a 0).mul 0
  --> h : Eig l fun x => ∑ i ∈ range n, f i x  ⊢ Eig l fun x => ∑ i ∈ range (n + 1), f i x
  | succ n h => simpa [sum_range_succ] using h.add (a n)
section
open Polynomial
@[fun_prop] lemma poly_c1 (p : ℝ[X]) : C1 fun x => p.eval x := by simpa using p.contDiff_aeval (𝕜 := ℝ) 1
@[fun_prop] lemma inn_c1 (a : Space) : C1 fun x => ⟪a,x⟫ := (innerSL ℝ a).contDiff
lemma en_zon (a:S2) (p : ℝ[X]) {g} (k : C1 g) : en (fun x => p.eval ⟪a.1,x⟫) g=
    sI fun x => (2*dt a x*p.derivative.eval (dt a x)-(1-dt a x^2)*p.derivative.derivative.eval (dt a x))*g x := by
  rw [←sI_div a (fun t _ => p.derivative.hasDerivAt t) (by fun_prop) k]
  --> ⊢ en (fun x => eval ⟪↑a, x⟫ p) g = sI fun x => eval (dt a x) (derivative p) * ⟪tg g x, ↑a⟫
  refine sI_eq _ fun x => ?_
  --> x : ↑S2  ⊢ ⟪tg (fun x => eval ⟪↑a, x⟫ p) x, tg g x⟫ = eval (dt a x) (derivative p) * ⟪tg g x, ↑a⟫
  rw [tg_zon a.1 x (p.hasDerivAt _),real_inner_comm]; /-> ⊢ ⟪tg g x, eval ⟪↑a, ↑x⟫ (derivative p) • (↑a - ⟪↑a, ↑x⟫ • ↑x)⟫ = eval (dt a x) (derivative p) * ⟪tg g x, ↑a⟫ -/ simp [inner_smul_right,inner_sub_right,dt]
def LP : ℕ→ℝ[X]
  | 0 => 1
  | 1 => X
  | n+2 => C ((2*n+3)/(n+2):ℝ)*(X*LP (n+1))-C ((n+1)/(n+2):ℝ)*LP n
lemma LP_d (n:ℕ) (t:ℝ) : (LP (n+1)).derivative.eval t=t*(LP n).derivative.eval t+(n+1)*(LP n).eval t ∧
    (1-t^2)*(LP n).derivative.eval t=(n+1)*(t*(LP n).eval t-(LP (n+1)).eval t) := by
  induction n with
  --> ⊢ eval t (derivative (LP (0 + 1))) = t * eval t (derivative (LP 0)) + (↑0 + 1) * eval t (LP 0) ∧ (1 - t ^ 2) * eval t (derivative (LP 0)) = (↑0 + 1) * (t * eval t (LP 0) - eval t (LP (0 + 1)))
  | zero => simp [LP]
  | succ n h =>
    --> h : eval t (derivative (LP (n + 1))) = t * eval t (derivative (LP n)) + (↑n + 1) * eval t (LP n) ∧ (1 - t ^ 2) * eval t (derivative (LP n)) = (↑n + 1) * (t * eval t (LP n) - eval t (LP (n + 1)))
    --> ⊢ eval t (derivative (LP (n + 1 + 1))) = t * eval t (derivative (LP (n + 1))) + (↑(n + 1) + 1) * eval t (LP (n + 1)) ∧ (1 - t ^ 2) * eval t (derivative (LP (n + 1))) = (↑(n + 1) + 1) * (t * eval t (LP (n + 1)) - eval t (LP (n + 1 + 1)))
    simp [LP]; obtain ⟨a,b⟩ := h; constructor <;> field_simp <;> grind
def PL (l:ℕ) (t:ℝ) := (LP l).eval t
@[fun_prop] lemma PL_c1 (l) : C1 (PL l) := poly_c1 _
@[fun_prop] lemma PL_c (l) : Continuous (PL l) := (PL_c1 l).continuous
@[simp] lemma PL0 (t) : PL 0 t=1 := by simp [PL,LP]
@[simp] lemma PL1 (t) : PL 1 t=t := by simp [PL,LP]
lemma PL_rec (n t) : PL (n+2) t=(2*n+3)/(n+2)*(t*PL (n+1) t)-(n+1)/(n+2)*PL n t := by simp [PL,LP]
lemma PL2 (t) : PL 2 t=(3*t^2-1)/2 := by simp [PL_rec 0]; /-> ⊢ 3 / 2 * (t * t) - 2⁻¹ = (3 * t ^ 2 - 1) / 2 -/ ring
@[simp] lemma PL_one (l) : PL l 1=1 := by
  induction l using Nat.twoStepInduction with
  --> ⊢ PL 0 1 = 1
  | zero => simp
  --> ⊢ PL 1 1 = 1
  | one => simp
  --> n : ℕ;  a : PL n 1 = 1;  b : PL (n + 1) 1 = 1  ⊢ PL (n + 2) 1 = 1
  | more n a b => rw [PL_rec,a,b]; field_simp; /-> ⊢ 2 * ↑n + 3 - (↑n + 1) = ↑n + 2 -/ ring
lemma eig_PL (l) (a:S2) : Eig l fun x => PL l ⟪a.1,x⟫ := by
  refine ⟨by fun_prop,fun g k => ?_⟩
  --> g : Space → ℝ;  k : C1 g  ⊢ en (fun x => PL l ⟪↑a, x⟫) g = lam l * ip (fun x => PL l ⟪↑a, x⟫) g
  unfold PL
  --> ⊢ en (fun x => eval ⟪↑a, x⟫ (LP l)) g = lam l * ip (fun x => eval ⟪↑a, x⟫ (LP l)) g
  rw [en_zon a _ k,ip,←sI_mul]; refine sI_eq _ fun x => ?_
  --> x : ↑S2
  --> ⊢ (2 * dt a x * eval (dt a x) (derivative (LP l)) - (1 - dt a x ^ 2) * eval (dt a x) (derivative (derivative (LP l)))) * g ↑x = lam l * (eval ⟪↑a, ↑x⟫ (LP l) * g ↑x)
  have : (1-X*X)*(LP l).derivative=C (l+1:ℝ)*(X*LP l-LP (l+1)) := Polynomial.funext fun t => by simpa [sq] using (LP_d l t).2
  have := congrArg (fun p => p.derivative.eval (dt a x)) this
  --> this : eval (dt a x) (derivative ((1 - X * X) * derivative (LP l))) = eval (dt a x) (derivative (C (↑l + 1) * (X * LP l - LP (l + 1))))
  simp [(LP_d l _).1] at this
  --> this : (-dt a x + -dt a x) * eval (dt a x) (derivative (LP l)) + (1 - dt a x * dt a x) * eval (dt a x) (derivative (derivative (LP l))) = (↑l + 1) * (eval (dt a x) (LP l) + dt a x * eval (dt a x) (derivative (LP l)) - (dt a x * eval (dt a x) (derivative (LP l)) + (↑l + 1) * eval (dt a x) (LP l)))
  unfold lam dt at *; linear_combination (-g x)*this
def Kn (n:ℕ) (t:ℝ) := ((t+1)/2)^n
@[fun_prop] lemma Kn_c (n) : Continuous (Kn n) := by unfold Kn; /-> ⊢ Continuous fun t => ((t + 1) / 2) ^ n -/ fun_prop
lemma Kn_rec {l f} (h : Eig l f) (a n) : (lam (n+1)-lam l)*sI (fun x => Kn (n+1) (dt a x)*f x)=(n+1)^2*sI (fun x => Kn n (dt a x)*f x) := by
  have c := h.c
  --> c : C1 f
  have := en_zon a ((C (1/2)*(X+1))^(n+1)) c
  --> this : en (fun x => eval ⟪↑a, x⟫ ((C (1 / 2) * (X + 1)) ^ (n + 1))) f = sI fun x => (2 * dt a x * eval (dt a x) (derivative ((C (1 / 2) * (X + 1)) ^ (n + 1))) - (1 - dt a x ^ 2) * eval (dt a x) (derivative (derivative ((C (1 / 2) * (X + 1)) ^ (n + 1))))) * f ↑x
  rw [en_comm,h.e _ (by fun_prop),ip,sI_eq (fun x => Kn (n+1) (dt a x)*f x) (fun x => by simp [Kn,dt]; ring)] at this
  --> this : (lam l * sI fun x => Kn (n + 1) (dt a x) * f ↑x) = …
  have := this.trans (sI_eq (fun x => lam (n+1)*(Kn (n+1) (dt a x)*f x)-(n+1)^2*(Kn n (dt a x)*f x)) fun x => by
    --> x : ↑S2
    --> ⊢ (2 * dt a x * eval (dt a x) (derivative ((C (1 / 2) * (X + 1)) ^ (n + 1))) - (1 - dt a x ^ 2) * eval (dt a x) (derivative (derivative ((C (1 / 2) * (X + 1)) ^ (n + 1))))) * f ↑x = lam (n + 1) * (Kn (n + 1) (dt a x) * f ↑x) - (↑n + 1) ^ 2 * (Kn n (dt a x) * f ↑x)
    cases n <;> simp [derivative_pow,Kn,lam] <;> ring)
  --> this : … = sI fun x => lam (n + 1) * (Kn (n + 1) (dt a x) * f ↑x) - (↑n + 1) ^ 2 * (Kn n (dt a x) * f ↑x)
  slin at this; /-> this : … = (lam (n + 1) * sI fun x => Kn (n + 1) (dt a x) * f ↑x) - (↑n + 1) ^ 2 * sI fun x => Kn n (dt a x) * f ↑x -/ linarith
lemma eig_one : Eig 0 fun _ => 1 := ⟨by fun_prop,fun g _ => by simp [en,lam]⟩
lemma Kn_int (a n) : sI (fun x => Kn n (dt a x))=1/(n+1) := by
  induction n with
  --> ⊢ (sI fun x => Kn 0 (dt a x)) = 1 / (↑0 + 1)
  | zero => simp [Kn]
  | succ n h =>
    --> h : (sI fun x => Kn n (dt a x)) = 1 / (↑n + 1)
    --> ⊢ (sI fun x => Kn (n + 1) (dt a x)) = 1 / (↑(n + 1) + 1)
    have := Kn_rec eig_one a n
    --> this : ((lam (n + 1) - lam 0) * sI fun x => Kn (n + 1) (dt a x) * 1) = (↑n + 1) ^ 2 * sI fun x => Kn n (dt a x) * 1
    simp [h,lam] at this ⊢; field_simp at this ⊢; /-> this : ((↑n + 1 + 1) * sI fun x => Kn (n + 1) (dt a x)) = 1  ⊢ ((↑n + 1 + 1) * sI fun x => Kn (n + 1) (dt a x)) = 1 -/ linarith
lemma Kn_ap {f : S2→ℝ} (c : Continuous f) {ε:ℝ} (h : 0<ε) : ∀ᶠ n:ℕ in Filter.atTop, ∀ a, |(n+1)*sI (fun x => Kn n (dt a x)*f x)-f a|≤ε := by
  obtain ⟨δ,d0,hd⟩ := Metric.uniformContinuous_iff.1 (CompactSpace.uniformContinuous_of_continuous c) (ε/2) (by positivity)
  --> δ : ℝ;  d0 : δ > 0;  hd : ∀ ⦃a b : ↑S2⦄, dist a b < δ → dist (f a) (f b) < ε / 2
  obtain ⟨M,hM⟩ := isCompact_univ.exists_bound_of_continuousOn c.continuousOn
  --> M : ℝ;  hM : ∀ x ∈ Set.univ, ‖f x‖ ≤ M
  obtain ⟨K,K0,hK⟩ : ∃ K:ℝ, 0≤K ∧ K*δ^2=2*|M| := ⟨2*|M|/δ^2,by positivity,by field_simp⟩
  have b (a x) : |f x-f a|≤ε/2+K*(2-2*dt a x) := by
    have : 2-2*dt a x=dist x a^2 := by rw [dt_comm,Subtype.dist_eq,dist_eq_norm,norm_sub_sq_real]; simp [dt]; /-> ⊢ 2 - 2 * ⟪↑x, ↑a⟫ = 1 - 2 * ⟪↑x, ↑a⟫ + 1 -/ ring
    rw [this]; rcases lt_or_ge (dist x a) δ with k|k
    --> k : dist x a < δ  ⊢ |f x - f a| ≤ ε / 2 + K * dist x a ^ 2
    · exact (hd k).le.trans (le_add_of_nonneg_right (by positivity))
    --> k : δ ≤ dist x a  ⊢ |f x - f a| ≤ ε / 2 + K * dist x a ^ 2
    · have : K*δ^2≤K*dist x a^2 := by gcongr
      simp at hM; /-> hM : ∀ (a : Space) (b : ‖a‖ = 1), |f ⟨a, ⋯⟩| ≤ M -/ linarith [abs_sub (f x) (f a),hM x (by simp),hM a (by simp),le_abs_self M]
  filter_upwards [tendsto_natCast_atTop_atTop.eventually_ge_atTop (8*K/ε)] with n hn a
  --> n : ℕ;  hn : 8 * K / ε ≤ ↑n;  a : ↑S2
  have B (s:ℝ) (hs : |s|=1) : s*((n+1)*sI (fun x => Kn n (dt a x)*f x)-f a)≤ε := by
    have := sI_le (fun x => s*(Kn n (dt a x)*f x-f a*Kn n (dt a x))) (fun x => (ε/2+4*K)*Kn n (dt a x)-4*K*Kn (n+1) (dt a x)) fun x => by
      --> x : ↑S2
      --> ⊢ s * (Kn n (dt a x) * f x - f a * Kn n (dt a x)) ≤ (ε / 2 + 4 * K) * Kn n (dt a x) - 4 * K * Kn (n + 1) (dt a x)
      have p : 0≤Kn n (dt a x) := pow_nonneg (by linarith [(dt_mem a x).1]) _
      have q := le_abs_self (s*(f x-f a)); rw [abs_mul,hs,one_mul] at q
      --> q : s * (f x - f a) ≤ |f x - f a|
      have := mul_le_mul_of_nonneg_left (q.trans (b a x)) p
      --> this : Kn n (dt a x) * (s * (f x - f a)) ≤ Kn n (dt a x) * (ε / 2 + K * (2 - 2 * dt a x))
      unfold Kn at *; rw [pow_succ]; /-> p : 0 ≤ ((dt a x + 1) / 2) ^ n;  this : ((dt a x + 1) / 2) ^ n * (s * (f x - f a)) ≤ ((dt a x + 1) / 2) ^ n * (ε / 2 + K * (2 - 2 * dt a x))  ⊢ s * (((dt a x + 1) / 2) ^ n * f x - f a * ((dt a x + 1) / 2) ^ n) ≤ (ε / 2 + 4 * K) * ((dt a x + 1) / 2) ^ n - 4 * K * (((dt a x + 1) / 2) ^ n * ((dt a x + 1) / 2)) -/ linarith
    --> this : (sI fun x => s * (Kn n (dt a x) * f x - f a * Kn n (dt a x))) ≤ sI fun x => (ε / 2 + 4 * K) * Kn n (dt a x) - 4 * K * Kn (n + 1) (dt a x)
    slin at this; simp only [Kn_int] at this; push_cast at this
    --> this : s * ((sI fun x => Kn n (dt a x) * f x) - f a * (1 / (↑n + 1))) ≤ (ε / 2 + 4 * K) * (1 / (↑n + 1)) - 4 * K * (1 / (↑n + 1 + 1))
    rw [div_le_iff₀ h] at hn
    --> hn : 8 * K ≤ ↑n * ε
    field_simp at this
    --> this : s * ((sI fun x => Kn n (dt a x) * f x) * (↑n + 1) - f a) * 2 * (↑n + 1 + 1) ≤ (ε + 2 * 4 * K) * (↑n + 1 + 1) - (↑n + 1) * 2 * 4 * K
    apply le_of_mul_le_mul_left _ (show (0:ℝ)<n+2 by positivity); /-> ⊢ (↑n + 2) * (s * (((↑n + 1) * sI fun x => Kn n (dt a x) * f x) - f a)) ≤ (↑n + 2) * ε -/ linarith
  exact abs_le.2 ⟨by linarith [B (-1) (by simp)],by linarith [B 1 (by simp)]⟩
lemma poly_ind {P : (ℝ→ℝ)→Prop} (k : ∀ n c, P fun t => c*Kn n t) (a : ∀ f g, Continuous f → Continuous g → P f → P g → P fun t => f t+g t) (p : ℝ[X]) : P fun t => p.eval t := by
  have (q : ℝ[X]) : P fun t => q.eval ((t+1)/2) := by
    induction q using Polynomial.induction_on' with
    --> h : P fun t => eval ((t + 1) / 2) p;  k : P fun t => eval ((t + 1) / 2) q
    --> ⊢ P fun t => eval ((t + 1) / 2) (p + q)
    | add p q h k => simpa using a _ _ (by fun_prop) (by fun_prop) h k
    --> n : ℕ;  c : ℝ  ⊢ P fun t => eval ((t + 1) / 2) ((monomial n) c)
    | monomial n c => simpa [Kn] using k n c
  convert this (p.comp (2*X-1)) using 2; simp; congr 1; /-> x✝ : ℝ  ⊢ x✝ = 2 * ((x✝ + 1) / 2) - 1 -/ ring
lemma cont_ind (F : (ℝ→ℝ)→ℝ) (ad : ∀ f g, Continuous f → Continuous g → F (fun t => f t+g t)=F f+F g) (k : ∀ n c, F (fun t => c*Kn n t)=0)
    (M:ℝ) (b : ∀ f ε, Continuous f → (∀ t∈Set.Icc (-1) 1, |f t|≤ε) → |F f|≤M*ε) {q} (c : Continuous q) : F q=0 := by
  apply abs_nonpos_iff.1
  --> ⊢ |F q| ≤ 0
  have t : Filter.Tendsto (fun ε => M*ε) (nhdsWithin 0 (Set.Ioi 0)) (nhds 0) := ((continuous_const_mul M).tendsto' 0 0 (by simp)).mono_left nhdsWithin_le_nhds
  refine ge_of_tendsto t (eventually_nhdsWithin_of_forall fun ε h => ?_)
  --> ε : ℝ;  h : ε ∈ Set.Ioi 0  ⊢ |F q| ≤ M * ε
  obtain ⟨p,hp⟩ := exists_polynomial_near_of_continuousOn (-1) 1 q c.continuousOn ε h
  --> p : ℝ[X];  hp : ∀ x ∈ Set.Icc (-1) 1, |eval x p - q x| < ε
  have := ad (fun t => q t-p.eval t) (fun t => p.eval t) (by fun_prop) (by fun_prop)
  --> this : (F fun t => q t - eval t p + eval t p) = (F fun t => q t - eval t p) + F fun t => eval t p
  rw [poly_ind (P := fun f => F f=0) k (fun f g a b c d => by rw [ad f g a b,c,d,add_zero]) p] at this
  --> this : (F fun t => q t - eval t p + eval t p) = (F fun t => q t - eval t p) + 0
  simp at this; rw [this]; /-> this : (F fun t => q t) = F fun t => q t - eval t p  ⊢ |F fun t => q t - eval t p| ≤ M * ε -/ exact b _ _ (by fun_prop) fun t ht => by rw [abs_sub_comm]; /-> t : ℝ;  ht : t ∈ Set.Icc (-1) 1  ⊢ |eval t p - q t| ≤ ε -/ exact (hp t ht).le
lemma sI_abs {f : S2→ℝ} {M} (h : ∀ x, |f x|≤M) : |sI f|≤M := by
  rw [sI,abs_div,abs_of_pos ar_pos,div_le_iff₀ ar_pos]; /-> ⊢ |∫ (x : ↑S2), f x ∂σ0| ≤ M * ar -/ exact norm_integral_le_of_norm_le_const (f := f) (.of_forall h)
def av (q:ℝ→ℝ) := (∫ t in (-1:ℝ)..1, q t)/2
lemma arch (a) (q) (c : Continuous q := by fun_prop) : sI (fun x => q (dt a x))=av q := by
  refine sub_eq_zero.1 (cont_ind (fun q => sI (fun x => q (dt a x))-av q) ?_ ?_ 2 ?_ c)
  --> ⊢ ∀ (f g : ℝ → ℝ), Continuous f → Continuous g → ((sI fun x => (fun t => f t + g t) (dt a x)) - av fun t => f t + g t) = (sI fun x => f (dt a x)) - av f + ((sI fun x => g (dt a x)) - av g)
  · intro f g a b; slin; simp only [av,intervalIntegral.integral_add (a.intervalIntegrable _ _) (b.intervalIntegrable _ _)]; /-> f g : ℝ → ℝ;  a : Continuous f;  b : Continuous g  ⊢ ((sI fun x => f (dt a✝ x)) + sI fun x => g (dt a✝ x)) - ((∫ (x : ℝ) in -1..1, f x) + ∫ (x : ℝ) in -1..1, g x) / 2 = (sI fun x => f (dt a✝ x)) - (∫ (x : ℝ) in -1..1, f x) / 2 + ((sI fun x => g (dt a✝ x)) - (∫ (x : ℝ) in -1..1, g x) / 2) -/ ring
  --> ⊢ ∀ (n : ℕ) (c : ℝ), ((sI fun x => (fun t => c * Kn n t) (dt a x)) - av fun t => c * Kn n t) = 0
  · intro n c; slin; rw [Kn_int]; simp [av,Kn,div_pow,intervalIntegral.integral_comp_add_right (fun t => t^n)]; norm_num; field_simp; /-> n : ℕ;  c : ℝ  ⊢ c * (2 ^ n * 2 - 2 ^ (n + 1)) = (↑n + 1) * 2 ^ n * 2 * 0 -/ ring
  --> ⊢ ∀ (f : ℝ → ℝ) (ε : ℝ), Continuous f → (∀ t ∈ Set.Icc (-1) 1, |f t| ≤ ε) → |(sI fun x => f (dt a x)) - av f| ≤ 2 * ε
  · intro f ε _ h
    --> f : ℝ → ℝ;  ε : ℝ;  a✝ : Continuous f;  h : ∀ t ∈ Set.Icc (-1) 1, |f t| ≤ ε
    have := intervalIntegral.norm_integral_le_of_norm_le_const (a := -1) (b := 1) (f := f) (C := ε) fun t ht => h t (Set.Ioc_subset_Icc_self (by simpa using ht))
    --> this : ‖∫ (x : ℝ) in -1..1, f x‖ ≤ ε * |1 - -1|
    refine (abs_sub _ _).trans ?_; norm_num [av,abs_div] at this ⊢; /-> this : |∫ (x : ℝ) in -1..1, f x| ≤ ε * 2  ⊢ |sI fun x => f (dt a x)| + |∫ (t : ℝ) in -1..1, f t| / 2 ≤ 2 * ε -/ linarith [sI_abs fun x => h _ (dt_mem a x)]
lemma funk0 {l f} (h : Eig l f) (a:S2) (z : f a=0) {q} (c : Continuous q) : sI (fun x => q (dt a x)*f x)=0 := by
  have cf := h.c.continuous
  --> cf : Continuous f
  let m (n:ℕ) := (n+1)*sI (fun x => Kn n (dt a x)*f x)
  have r (n) : m n=(1-lam l/lam (n+1))*m (n+1) := by
    have := Kn_rec h a n
    --> this : ((lam (n + 1) - lam l) * sI fun x => Kn (n + 1) (dt a x) * f ↑x) = (↑n + 1) ^ 2 * sI fun x => Kn n (dt a x) * f ↑x
    simp only [m,lam] at *; push_cast at *; field_simp; /-> this : (((↑n + 1) * (↑n + 1 + 1) - ↑l * (↑l + 1)) * …) = …  ⊢ ((↑n + 1) ^ 2 * sI fun x => Kn n (dt a x) * f ↑x) = ((↑n + 1) * (↑n + 1 + 1) - ↑l * (↑l + 1)) * sI fun x => Kn (n + 1) (dt a x) * f ↑x -/ linarith
  have m1 (n) (hn : l≤n) : m n=0 := by
    refine abs_nonpos_iff.1 (le_of_forall_gt_imp_ge_of_dense fun ε e => ?_)
    --> ε : ℝ;  e : 0 < ε  ⊢ |m n| ≤ ε
    obtain ⟨k,hk,nk⟩ := ((Kn_ap (f := fun x => f x) (by fun_prop) e).and (Filter.eventually_ge_atTop n)).exists
    --> k : ℕ;  hk : ∀ (a : ↑S2), |((↑k + 1) * sI fun x => Kn k (dt a x) * f ↑x) - f ↑a| ≤ ε;  nk : n ≤ k
    refine le_trans (b := |m k|) ?_ (by simpa only [z,sub_zero] using hk a)
    --> ⊢ |m n| ≤ |m k|
    clear hk
    induction k,nk using Nat.le_induction with
    --> ⊢ |m n| ≤ |m n|
    | base => rfl
    | succ k nk ih =>
      --> ih : |m n| ≤ |m k|  ⊢ |m n| ≤ |m (k + 1)|
      refine ih.trans ?_; rw [r k,abs_mul]; apply mul_le_of_le_one_left (abs_nonneg _)
      --> ⊢ |1 - lam l / lam (k + 1)| ≤ 1
      exact abs_le.2 ⟨by linarith [div_le_one_of_le₀ (lam_mono.monotone (show l≤k+1 by omega)) (lam_nn _)],by linarith [div_nonneg (lam_nn l) (lam_nn (k+1))]⟩
  have m2 (k) : ∀ n, l≤n+k → m n=0 := by
    induction k with
    --> ⊢ ∀ (n : ℕ), l ≤ n + 0 → m n = 0
    | zero => exact m1
    --> ih : ∀ (n : ℕ), l ≤ n + k → m n = 0  ⊢ ∀ (n : ℕ), l ≤ n + (k + 1) → m n = 0
    | succ k ih => intro n h; /-> n : ℕ;  h : l ≤ n + (k + 1) -/ rw [r,ih _ (by omega),mul_zero]
  obtain ⟨M,hM⟩ := (isCompact_sphere (0:Space) 1).exists_bound_of_continuousOn cf.continuousOn
  --> M : ℝ;  hM : ∀ x ∈ Metric.sphere 0 1, ‖f x‖ ≤ M
  refine cont_ind (fun q => sI (fun x => q (dt a x)*f x)) ?_ ?_ M ?_ c
  --> ⊢ ∀ (f_1 g : ℝ → ℝ), Continuous f_1 → Continuous g → (sI fun x => (fun t => f_1 t + g t) (dt a x) * f ↑x) = (sI fun x => f_1 (dt a x) * f ↑x) + sI fun x => g (dt a x) * f ↑x
  · intro f g a b; simp only [add_mul]; /-> h : Eig l f✝;  z : f✝ ↑a✝ = 0;  cf : Continuous f✝;  hM : ∀ x ∈ Metric.sphere 0 1, ‖f✝ x‖ ≤ M;  f g : ℝ → ℝ;  a : Continuous f;  b : Continuous g  ⊢ (sI fun x => f (dt a✝ x) * f✝ ↑x + g (dt a✝ x) * f✝ ↑x) = (sI fun x => f (dt a✝ x) * f✝ ↑x) + sI fun x => g (dt a✝ x) * f✝ ↑x -/ slin
  --> ⊢ ∀ (n : ℕ) (c : ℝ), (sI fun x => (fun t => c * Kn n t) (dt a x) * f ↑x) = 0
  · intro n c; simp only [mul_assoc]; slin; /-> n : ℕ;  c : ℝ  ⊢ (c * sI fun x => Kn n (dt a x) * f ↑x) = 0 -/ rw [(mul_eq_zero.1 (m2 l n (by omega))).resolve_left (by positivity),mul_zero]
  --> ⊢ ∀ (f_1 : ℝ → ℝ) (ε : ℝ), Continuous f_1 → (∀ t ∈ Set.Icc (-1) 1, |f_1 t| ≤ ε) → |sI fun x => f_1 (dt a x) * f ↑x| ≤ M * ε
  · intro g ε _ h; refine sI_abs fun x => ?_
    --> g : ℝ → ℝ;  ε : ℝ;  a✝ : Continuous g;  h : ∀ t ∈ Set.Icc (-1) 1, |g t| ≤ ε;  x : ↑S2
    --> ⊢ |g (dt a x) * f ↑x| ≤ M * ε
    rw [abs_mul,mul_comm]; /-> ⊢ |f ↑x| * |g (dt a x)| ≤ M * ε -/ exact mul_le_mul_of_nonneg (hM x x.2) (h _ (dt_mem a x)) (abs_nonneg _) ((abs_nonneg _).trans (h _ (dt_mem a x)))
lemma funk {l f} (h : Eig l f) (a:S2) (q) (c : Continuous q := by fun_prop) : sI (fun x => q (dt a x)*f x)=av (fun t => q t*PL l t)*f a := by
  have cf := h.c.continuous
  --> cf : Continuous f
  have := funk0 (h.sub ((eig_PL l a).mul (f a))) a (by simp) c
  --> this : (sI fun x => q (dt a x) * (f ↑x - f ↑a * PL l ⟪↑a, ↑x⟫)) = 0
  rw [sI_eq (fun x => q (dt a x)*f x-f a*(q (dt a x)*PL l (dt a x))) (fun x => by unfold dt; ring)] at this
  --> this : (sI fun x => q (dt a x) * f ↑x - f ↑a * (q (dt a x) * PL l (dt a x))) = 0
  slin at this; rw [arch a (fun t => q t*PL l t)] at this; /-> this : ((sI fun x => q (dt a x) * f ↑x) - f ↑a * av fun t => q t * PL l t) = 0 -/ linarith
lemma PL_x (n:ℕ) (t) : t*PL n t=(n+1)/(2*n+1)*PL (n+1) t+n/(2*n+1)*PL (n-1) t := by
  cases n; /-> ⊢ t * PL 0 t = (↑0 + 1) / (2 * ↑0 + 1) * PL (0 + 1) t + ↑0 / (2 * ↑0 + 1) * PL (0 - 1) t -/ simp
  --> ⊢ t * PL (n✝ + 1) t = (↑(n✝ + 1) + 1) / (2 * ↑(n✝ + 1) + 1) * PL (n✝ + 1 + 1) t + ↑(n✝ + 1) / (2 * ↑(n✝ + 1) + 1) * PL (n✝ + 1 - 1) t
  simp [PL_rec]; field_simp; /-> ⊢ t * PL (n✝ + 1) t * ((↑n✝ + 1) * 2 + 1) * (↑n✝ + 2) = (↑n✝ + 1 + 1) * (t * PL (n✝ + 1) t * (↑n✝ * 2 + 3) - (↑n✝ + 1) * PL n✝ t) + (↑n✝ + 1) * (↑n✝ + 2) * PL n✝ t -/ ring
def ez : S2 := ⟨EuclideanSpace.single 2 1,by simp⟩
lemma PL_norm (l) : av (fun t => PL l t*PL l t)=1/(2*l+1) := by
  rw [←arch ez _]
  --> ⊢ (sI fun x => PL l (dt ez x) * PL l (dt ez x)) = 1 / (2 * ↑l + 1)
  have o (l k) (h : l≠k) : sI (fun x => PL l (dt ez x)*PL k (dt ez x))=0 := (eig_PL l ez).orth (eig_PL k ez) h
  induction l with
  --> ⊢ (sI fun x => PL 0 (dt ez x) * PL 0 (dt ez x)) = 1 / (2 * ↑0 + 1)
  | zero => simp
  | succ n h =>
    --> n : ℕ;  h : (sI fun x => PL n (dt ez x) * PL n (dt ez x)) = 1 / (2 * ↑n + 1)
    --> ⊢ (sI fun x => PL (n + 1) (dt ez x) * PL (n + 1) (dt ez x)) = 1 / (2 * ↑(n + 1) + 1)
    have : sI (fun x => (dt ez x*PL n (dt ez x))*PL (n+1) (dt ez x))=sI (fun x => (dt ez x*PL (n+1) (dt ez x))*PL n (dt ez x)) := sI_eq _ fun x => by ring
    simp only [PL_x,add_mul,mul_assoc] at this; slin at this
    --> this : (((↑n + 1) / (2 * ↑n + 1) * sI fun x => PL (n + 1) (dt ez x) * PL (n + 1) (dt ez x)) + ↑n / (2 * ↑n + 1) * sI fun x => PL (n - 1) (dt ez x) * PL (n + 1) (dt ez x)) = ((↑(n + 1) + 1) / (2 * ↑(n + 1) + 1) * sI fun x => PL (n + 1 + 1) (dt ez x) * PL n (dt ez x)) + ↑(n + 1) / (2 * ↑(n + 1) + 1) * sI fun x => PL (n + 1 - 1) (dt ez x) * PL n (dt ez x)
    rw [o (n-1) (n+1) (by omega),o (n+1+1) n (by omega),Nat.add_sub_cancel,h] at this
    --> this : … + ↑n / (2 * ↑n + 1) * 0 = (↑(n + 1) + 1) / (2 * ↑(n + 1) + 1) * 0 + ↑(n + 1) / (2 * ↑(n + 1) + 1) * (1 / (2 * ↑n + 1))
    generalize sI _ = s at this ⊢
    --> s : ℝ;  this : (↑n + 1) / (2 * ↑n + 1) * s + ↑n / (2 * ↑n + 1) * 0 = …  ⊢ s = 1 / (2 * ↑(n + 1) + 1)
    simp at this ⊢; field_simp at this ⊢; /-> this : s * ((↑n + 1) * 2 + 1) = 1  ⊢ s * ((↑n + 1) * 2 + 1) = 1 -/ linarith
end
def ZL (l:ℕ) (t:ℝ) := (2*l+1)*PL l t
@[fun_prop] lemma ZL_c (l) : Continuous (ZL l) := by unfold ZL; /-> ⊢ Continuous fun t => (2 * ↑l + 1) * PL l t -/ fun_prop
lemma repro {l f} (h : Eig l f) (a:S2) : ip (fun x => ZL l ⟪a.1,x⟫) f=f a := by
  have := funk h a (PL l)
  --> this : (sI fun x => PL l (dt a x) * f ↑x) = (av fun t => PL l t * PL l t) * f ↑a
  simp only [ip,ZL,mul_assoc,sI_mul,dt,PL_norm] at *; rw [this]; /-> this : (sI fun x => PL l ⟪↑a, ↑x⟫ * f ↑x) = 1 / (2 * ↑l + 1) * f ↑a  ⊢ (2 * ↑l + 1) * (1 / (2 * ↑l + 1) * f ↑a) = f ↑a -/ field_simp
lemma ip_mul (c f g) : ip (fun x => c*f x) g=c*ip f g := by simp only [ip,mul_assoc,sI_mul]
lemma ip_sub {f g u} (a : C1 f) (b : C1 g) (c : C1 u) : ip (fun x => f x-g x) u=ip f u-ip g u := by simp only [ip,sub_mul]; /-> ⊢ (sI fun x => f ↑x * u ↑x - g ↑x * u ↑x) = (sI fun x => f ↑x * u ↑x) - sI fun x => g ↑x * u ↑x -/ slin
lemma ip_sum {f : ℕ→Space→ℝ} {u} (s) (a : ∀ i, C1 (f i)) (c : C1 u) : ip (fun x => ∑ i∈s, f i x) u=∑ i∈s, ip (f i) u := by simp only [ip,sum_mul]; /-> ⊢ (sI fun x => ∑ i ∈ s, f i ↑x * u ↑x) = ∑ i ∈ s, sI fun x => f i ↑x * u ↑x -/ slin
lemma exY (l) : ∃ Y : ℕ→Space→ℝ, (∀ m, Eig l (Y m)) ∧ (∀ i<2*l+1, ∀ j<2*l+1, ip (Y i) (Y j)=if i=j then 1 else 0) ∧
    (Y 0=fun x => √(2*l+1)*PL l ⟪ez.1,x⟫) ∧ ∀ a x:S2, ∑ m∈range (2*l+1), Y m a*Y m x=ZL l (dt a x) := by
  let R (Y : ℕ→Space→ℝ) (n) (a:S2) (x) := ZL l ⟪a.1,x⟫-∑ m∈range n, Y m a*Y m x
  have eZ (a:S2) : Eig l fun x => ZL l ⟪a.1,x⟫ := (eig_PL l a).mul _
  have K (Y : ℕ→Space→ℝ) (n) (e : ∀ m, Eig l (Y m)) (o : ∀ i<n, ∀ j<n, ip (Y i) (Y j)=if i=j then 1 else 0) :
      (∀ a, Eig l (R Y n a)) ∧ (∀ a, ∀ j<n, ip (R Y n a) (Y j)=0) ∧ (∀ a, ip (R Y n a) (R Y n a)=R Y n a a) ∧ sI (fun a => R Y n a a)=2*l+1-n := by
    have c (m) := (e m).c
    --> c : ∀ (m : ℕ), C1 (Y m)
    have A (a) : Eig l (R Y n a) := (eZ a).sub (.sum _ fun m => (e m).mul _)
    have B (a f) (h : Eig l f) : ip (R Y n a) f=f a-∑ m∈range n, Y m a*ip (Y m) f := by
      rw [ip_sub (eZ a).c (by fun_prop) h.c,repro h,ip_sum _ (by intro; fun_prop) h.c]; /-> ⊢ f ↑a - ∑ i ∈ range n, ip (fun x => Y i ↑a * Y i x) f = f ↑a - ∑ m ∈ range n, Y m ↑a * ip (Y m) f -/ simp only [ip_mul]
    have C (a j) (h : j<n) : ip (R Y n a) (Y j)=0 := by
      rw [B _ _ (e j),sum_congr rfl fun m hm => by rw [o m (mem_range.1 hm) j h]]; /-> ⊢ (Y j ↑a - ∑ m ∈ range n, Y m ↑a * if m = j then 1 else 0) = 0 -/ simp [h]
    refine ⟨A,C,fun a => ?_,?_⟩
    --> a : ↑S2  ⊢ ip (R Y n a) (R Y n a) = R Y n a ↑a
    · rw [B _ _ (A a),sum_eq_zero fun m hm => by rw [ip_comm,C a m (mem_range.1 hm),mul_zero],sub_zero]
    --> ⊢ (sI fun a => R Y n a ↑a) = 2 * ↑l + 1 - ↑n
    · simp [R,ZL]; slin; /-> ⊢ (2 * ↑l + 1 - ∑ i ∈ range n, sI fun x => Y i ↑x * Y i ↑x) = 2 * ↑l + 1 - ↑n -/ exact congrArg _ ((sum_congr rfl fun m hm => o m (mem_range.1 hm) m (mem_range.1 hm)).trans (by simp))
  have E (n) (h : n≤2*l) : ∃ Y : ℕ→Space→ℝ, (∀ m, Eig l (Y m)) ∧ (∀ i<n+1, ∀ j<n+1, ip (Y i) (Y j)=if i=j then 1 else 0) ∧
    (Y 0=fun x => √(2*l+1)*PL l ⟪ez.1,x⟫) := by
    induction n with
    | zero =>
      --> h : 0 ≤ 2 * l  ⊢ ∃ Y, (∀ (m : ℕ), Eig l (Y m)) ∧ (∀ i < 0 + 1, ∀ j < 0 + 1, …) ∧ …
      refine ⟨fun _ => _,fun _ => (eig_PL l ez).mul _,fun i _ j _ => ?_,rfl⟩
      --> i : ℕ;  x✝¹ : i < 0 + 1;  j : ℕ;  x✝ : j < 0 + 1
      --> ⊢ ip ((fun x x_1 => √(2 * ↑l + 1) * PL l ⟪↑ez, x_1⟫) i) ((fun x x_1 => √(2 * ↑l + 1) * PL l ⟪↑ez, x_1⟫) j) = if i = j then 1 else 0
      rw [if_pos (by omega),ip_mul,ip_comm,ip_mul,←mul_assoc,Real.mul_self_sqrt (by positivity),←ip_mul]
      --> ⊢ (ip (fun x => (2 * ↑l + 1) * PL l ⟪↑ez, x⟫) fun x => PL l ⟪↑ez, x⟫) = 1
      simpa [ZL] using repro (eig_PL l ez) ez
    | succ n ih =>
      --> ih : n ≤ 2 * l → ∃ Y, (∀ (m : ℕ), Eig l (Y m)) ∧ (∀ i < n + 1, ∀ j < n + 1, ip (Y i) (Y j) = if i = j then 1 else 0) ∧ Y 0 = fun x => √(2 * ↑l + 1) * PL l ⟪↑ez, x⟫
      --> h : n + 1 ≤ 2 * l  ⊢ ∃ Y, (∀ (m : ℕ), Eig l (Y m)) ∧ (∀ i < n + 1 + 1, ∀ j < n + 1 + 1, …) ∧ …
      obtain ⟨Y,e,o,z⟩ := ih (by omega)
      --> Y : ℕ → Space → ℝ;  e : ∀ (m : ℕ), Eig l (Y m)
      --> o : ∀ i < n + 1, ∀ j < n + 1, ip (Y i) (Y j) = if i = j then 1 else 0
      --> z : Y 0 = fun x => √(2 * ↑l + 1) * PL l ⟪↑ez, x⟫
      obtain ⟨A,B,C,D⟩ := K Y _ e o
      --> A : ∀ (a : ↑S2), Eig l (R Y (n + 1) a);  B : ∀ (a : ↑S2), ∀ j < n + 1, ip (R Y (n + 1) a) (Y j) = 0
      --> C : ∀ (a : ↑S2), ip (R Y (n + 1) a) (R Y (n + 1) a) = R Y (n + 1) a ↑a
      --> D : (sI fun a => R Y (n + 1) a ↑a) = 2 * ↑l + 1 - ↑(n + 1)
      obtain ⟨a,ha⟩ : ∃ a, R Y (n+1) a a≠0 := by
        by_contra! k; simp only [k,sI_const] at D; have := sub_eq_zero.1 D.symm; norm_cast at this; /-> k : ∀ (a : ↑S2), R Y (n + 1) a ↑a = 0;  D : 0 = 2 * ↑l + 1 - ↑(n + 1);  this : 2 * l + 1 = n + 1  ⊢ False -/ omega
      refine ⟨fun m => if m=n+1 then fun x => √(R Y (n+1) a a)⁻¹*R Y (n+1) a x else Y m,fun m => ?_,fun i _ j _ => ?_,by simpa using z⟩
      --> m : ℕ
      --> ⊢ Eig l ((fun m => if m = n + 1 then fun x => √(R Y (n + 1) a ↑a)⁻¹ * R Y (n + 1) a x else Y m) m)
      · dsimp only; split_ifs; /-> h✝ : m = n + 1  ⊢ Eig l fun x => √(R Y (n + 1) a ↑a)⁻¹ * R Y (n + 1) a x -/ exacts [(A a).mul _,e m]
      --> i : ℕ;  x✝¹ : i < n + 1 + 1;  j : ℕ;  x✝ : j < n + 1 + 1
      --> ⊢ ip ((fun m => if m = n + 1 then fun x => √(R Y (n + 1) a ↑a)⁻¹ * R Y (n + 1) a x else Y m) i) ((fun m => if m = n + 1 then fun x => √(R Y (n + 1) a ↑a)⁻¹ * R Y (n + 1) a x else Y m) j) = if i = j then 1 else 0
      · by_cases p : i=n+1 <;> by_cases q : j=n+1 <;> simp only [p,q,if_true,if_false]
        --> p : i = n + 1;  q : j = n + 1
        --> ⊢ (ip (fun x => √(R Y (n + 1) a ↑a)⁻¹ * R Y (n + 1) a x) fun x => √(R Y (n + 1) a ↑a)⁻¹ * R Y (n + 1) a x) = 1
        · rw [ip_mul,ip_comm,ip_mul,←mul_assoc,Real.mul_self_sqrt (inv_nonneg.2 (C a ▸ ip_nn _)),C,inv_mul_cancel₀ ha]
        --> p : i = n + 1;  q : ¬j = n + 1
        --> ⊢ ip (fun x => √(R Y (n + 1) a ↑a)⁻¹ * R Y (n + 1) a x) (Y j) = if n + 1 = j then 1 else 0
        · rw [ip_mul,B a j (by omega),if_neg (Ne.symm q),mul_zero]
        --> p : ¬i = n + 1;  q : j = n + 1  ⊢ (ip (Y i) fun x => √(R Y (n + 1) a ↑a)⁻¹ * R Y (n + 1) a x) = 0
        · rw [ip_comm,ip_mul,B a i (by omega),mul_zero]
        --> p : ¬i = n + 1;  q : ¬j = n + 1  ⊢ ip (Y i) (Y j) = if i = j then 1 else 0
        · exact o _ (by omega) _ (by omega)
  obtain ⟨Y,e,o,z⟩ := E _ le_rfl
  --> Y : ℕ → Space → ℝ;  e : ∀ (m : ℕ), Eig l (Y m)
  --> o : ∀ i < 2 * l + 1, ∀ j < 2 * l + 1, ip (Y i) (Y j) = if i = j then 1 else 0
  --> z : Y 0 = fun x => √(2 * ↑l + 1) * PL l ⟪↑ez, x⟫
  obtain ⟨A,B,C,D⟩ := K Y _ e o
  --> A : ∀ (a : ↑S2), Eig l (R Y (2 * l + 1) a)
  --> B : ∀ (a : ↑S2), ∀ j < 2 * l + 1, ip (R Y (2 * l + 1) a) (Y j) = 0
  --> C : ∀ (a : ↑S2), ip (R Y (2 * l + 1) a) (R Y (2 * l + 1) a) = R Y (2 * l + 1) a ↑a
  --> D : (sI fun a => R Y (2 * l + 1) a ↑a) = 2 * ↑l + 1 - ↑(2 * l + 1)
  have c (m) := (e m).c
  --> c : ∀ (m : ℕ), C1 (Y m)
  refine ⟨Y,e,o,z,fun a x => ?_⟩
  --> a x : ↑S2
  have := sI_zero (f := fun a => R Y (2*l+1) a a) (by simp only [R]; fun_prop) (fun a => C a ▸ ip_nn _) (by simp [D]) a
  --> this : R Y (2 * l + 1) a ↑a = 0
  have := sI_zero (by simp only [R]; fun_prop) (fun _ => mul_self_nonneg _) ((C a).trans this) x
  --> this : R Y (2 * l + 1) a ↑x * R Y (2 * l + 1) a ↑x = 0
  exact (sub_eq_zero.1 (mul_self_eq_zero.1 this)).symm
def Y (l m : ℕ) (x : Space) : ℝ := (exY l).choose m x
abbrev ms (l:ℕ) := range (2*l+1)
lemma Y_e (l m) : Eig l (Y l m) := (exY l).choose_spec.1 m
@[fun_prop] lemma Y_c1 (l m) : C1 (Y l m) := (Y_e l m).c
@[fun_prop] lemma Y_c (l m) : Continuous (Y l m) := (Y_c1 l m).continuous
lemma Y_0 (l x) : Y l 0 x=√(2*l+1)*PL l ⟪ez.1,x⟫ := congrFun (exY l).choose_spec.2.2.1 x
lemma Y_add (l) (a x:S2) : ∑ m∈ms l, Y l m a*Y l m x=ZL l (dt a x) := (exY l).choose_spec.2.2.2 a x
lemma Y_o {l k i j} (a : i∈ms l) (b : j∈ms k) : ip (Y l i) (Y k j)=if l=k then if i=j then 1 else 0 else 0 := by
  by_cases h : l=k
  --> h : l = k
  · subst h; rw [if_pos rfl]; /-> b : j ∈ ms l  ⊢ ip (Y l i) (Y l j) = if i = j then 1 else 0 -/ exact (exY l).choose_spec.2.1 _ (mem_range.1 a) _ (mem_range.1 b)
  --> h : ¬l = k
  · rw [if_neg h]; /-> ⊢ ip (Y l i) (Y k j) = 0 -/ exact (Y_e _ _).orth (Y_e _ _) h
def Pr (l) (u : Space→ℝ) (x) := ∑ m∈ms l, ip (Y l m) u*Y l m x
lemma Pr_e (l u) : Eig l (Pr l u) := .sum _ fun _ => (Y_e _ _).mul _
@[fun_prop] lemma Pr_c1 (l u) : C1 (Pr l u) := (Pr_e l u).c
@[fun_prop] lemma Pr_c (l u) : Continuous (Pr l u) := (Pr_c1 l u).continuous
lemma Pr_ip (l u) {v} (h : Continuous v) : ip (Pr l u) v=∑ m∈ms l, ip (Y l m) u*ip (Y l m) v := by
  rw [ip]; simp only [Pr,sum_mul,mul_assoc]; slin; /-> ⊢ (∑ x ∈ ms l, ip (Y l x) u * sI fun x_1 => Y l x ↑x_1 * v ↑x_1) = ∑ m ∈ ms l, ip (Y l m) u * ip (Y l m) v -/ rfl
lemma Pr_ker (l) {u} (h : Continuous u) (a:S2) : Pr l u a=sI fun x => ZL l (dt a x)*u x := by
  simp only [←Y_add,sum_mul,mul_assoc]; slin; /-> ⊢ Pr l u ↑a = ∑ x ∈ ms l, Y l x ↑a * sI fun x_1 => Y l x ↑x_1 * u ↑x_1 -/ exact sum_congr rfl fun _ _ => mul_comm _ _
lemma Pr_eig {k f} (h : Eig k f) (l) (a:S2) : Pr l f a=if l=k then f a else 0 := by
  rw [Pr_ker _ h.c.continuous]; split_ifs with e
  --> e : l = k  ⊢ (sI fun x => ZL l (dt a x) * f ↑x) = f ↑a
  · subst e; /-> h : Eig l f -/ exact repro h a
  --> e : ¬l = k  ⊢ (sI fun x => ZL l (dt a x) * f ↑x) = 0
  · exact ((eig_PL l a).mul _).orth h e
lemma Pr_sym (l) {u v} (a : Continuous u) (b : Continuous v) : ip (Pr l u) v=ip (Pr l v) u := by
  simp only [Pr_ip _ _ a,Pr_ip _ _ b,mul_comm]
lemma Pr_ie {k f u} (h : Eig k f) (c : Continuous u) (l) : ip (Pr l u) f=if l=k then ip u f else 0 := by
  rw [Pr_sym _ c h.c.continuous,ip_comm]; simp only [ip,Pr_eig h]; /-> ⊢ (sI fun x => u ↑x * if l = k then f ↑x else 0) = if l = k then sI fun x => u ↑x * f ↑x else 0 -/ split_ifs <;> simp
def nl (l u) := ∑ m∈ms l, ip (Y l m) u^2
lemma nl_nn (l u) : 0≤nl l u := by unfold nl; /-> ⊢ 0 ≤ ∑ m ∈ ms l, ip (Y l m) u ^ 2 -/ positivity
lemma nl_eq (l) {u} (c : Continuous u) : ip u (Pr l u)=nl l u := by rw [ip_comm,Pr_ip _ _ c]; /-> ⊢ ∑ m ∈ ms l, ip (Y l m) u * ip (Y l m) u = nl l u -/ simp only [nl,sq]
lemma nl_eq' (l) {u} (c : Continuous u) : ip (Pr l u) (Pr l u)=nl l u := by simp [Pr_ie (Pr_e l u) c,nl_eq l c]
def Hi (n) (u : Space→ℝ) (x) := u x-∑ l∈range n, Pr l u x
@[fun_prop] lemma Hi_c1 (n) {u} (h : C1 u) : C1 (Hi n u) := by unfold Hi; /-> ⊢ C1 fun x => u x - ∑ l ∈ range n, Pr l u x -/ fun_prop
lemma Hi_ip (n) {u k f} (c : C1 u) (h : Eig k f) : ip (Hi n u) f=if k<n then 0 else ip u f := by
  unfold Hi; rw [ip_sub c (by fun_prop) h.c,ip_sum _ (by intro; fun_prop) h.c]; simp [Pr_ie h c.continuous]; /-> ⊢ (ip u f - if k < n then ip u f else 0) = if k < n then 0 else ip u f -/ split_ifs <;> simp
lemma Hi_s (n u) : Hi (n+1) u=fun x => Hi n u x-Pr n u x := by ext; simp [Hi,sum_range_succ]; /-> x✝ : Space  ⊢ u x✝ - (∑ l ∈ range n, Pr l u x✝ + Pr n u x✝) = u x✝ - ∑ l ∈ range n, Pr l u x✝ - Pr n u x✝ -/ ring
lemma Hi_n (n) {u} (c : C1 u) : ip (Hi n u) (Hi n u)=ip u u-∑ l∈range n, nl l u ∧ en (Hi n u) (Hi n u)=en u u-∑ l∈range n, lam l*nl l u := by
  induction n with
  --> ⊢ ip (Hi 0 u) (Hi 0 u) = ip u u - ∑ l ∈ range 0, nl l u ∧ en (Hi 0 u) (Hi 0 u) = en u u - ∑ l ∈ range 0, lam l * nl l u
  | zero => unfold Hi; /-> ⊢ (ip (fun x => u x - ∑ l ∈ range 0, Pr l u x) fun x => u x - ∑ l ∈ range 0, Pr l u x) = ip u u - ∑ l ∈ range 0, nl l u ∧ (en (fun x => u x - ∑ l ∈ range 0, Pr l u x) fun x => u x - ∑ l ∈ range 0, Pr l u x) = … -/ simp
  | succ n h =>
    --> h : ip (Hi n u) (Hi n u) = ip u u - ∑ l ∈ range n, nl l u ∧ en (Hi n u) (Hi n u) = en u u - ∑ l ∈ range n, lam l * nl l u
    --> ⊢ ip (Hi (n + 1) u) (Hi (n + 1) u) = ip u u - ∑ l ∈ range (n + 1), nl l u ∧ en (Hi (n + 1) u) (Hi (n + 1) u) = en u u - ∑ l ∈ range (n + 1), lam l * nl l u
    have a := Hi_ip n c (Pr_e n u); simp [nl_eq n c.continuous] at a
    --> a : ip (Hi n u) (Pr n u) = nl n u
    have b := nl_eq' n c.continuous
    --> b : ip (Pr n u) (Pr n u) = nl n u
    have k := Hi_c1 n c
    --> k : C1 (Hi n u)
    have d := (Pr_e n u).e _ k; rw [ip_comm,en_comm,a] at d
    --> d : en (Hi n u) (Pr n u) = lam n * nl n u
    have e := (Pr_e n u).e _ (Pr_c1 n u); rw [b] at e
    --> e : en (Pr n u) (Pr n u) = lam n * nl n u
    have f := (ip_comm _ _).trans a
    --> f : ip (Pr n u) (Hi n u) = nl n u
    rw [Hi_s]; generalize Hi n u=v at *
    --> v : Space → ℝ
    --> h : ip v v = ip u u - ∑ l ∈ range n, nl l u ∧ en v v = en u u - ∑ l ∈ range n, lam l * nl l u
    --> a : ip v (Pr n u) = nl n u;  k : C1 v;  d : en v (Pr n u) = lam n * nl n u
    --> f : ip (Pr n u) v = nl n u
    --> ⊢ (ip (fun x => v x - Pr n u x) fun x => v x - Pr n u x) = … ∧ (en (fun x => v x - Pr n u x) fun x => v x - Pr n u x) = …
    simp only [ip,en,tg_sub k (Pr_c1 n u),real_inner_sub_sub_self,sub_mul,mul_sub,sum_range_succ] at *
    --> b : (sI fun x => Pr n u ↑x * Pr n u ↑x) = nl n u
    --> e : (sI fun x => ⟪tg (Pr n u) x, tg (Pr n u) x⟫) = lam n * nl n u
    --> h : (sI fun x => v ↑x * v ↑x) = (sI fun x => u ↑x * u ↑x) - ∑ l ∈ range n, nl l u ∧ (sI fun x => ⟪tg v x, tg v x⟫) = (sI fun x => ⟪tg u x, tg u x⟫) - ∑ l ∈ range n, lam l * nl l u
    --> a : (sI fun x => v ↑x * Pr n u ↑x) = nl n u
    --> d : (sI fun x => ⟪tg v x, tg (Pr n u) x⟫) = lam n * nl n u
    --> f : (sI fun x => Pr n u ↑x * v ↑x) = nl n u
    --> ⊢ (sI fun x => v ↑x * v ↑x - Pr n u ↑x * v ↑x - (v ↑x * Pr n u ↑x - Pr n u ↑x * Pr n u ↑x)) = (sI fun x => u ↑x * u ↑x) - (∑ l ∈ range n, nl l u + nl n u) ∧ (sI fun x => ⟪tg v x, tg v x⟫ - 2 * ⟪tg v x, tg (Pr n u) x⟫ + ⟪tg (Pr n u) x, tg (Pr n u) x⟫) = (sI fun x => ⟪tg u x, tg u x⟫) - (∑ l ∈ range n, lam l * nl l u + lam n * nl n u)
    slin; /-> ⊢ ((sI fun x => v ↑x * v ↑x) - sI fun x => Pr n u ↑x * v ↑x) - ((sI fun x => v ↑x * Pr n u ↑x) - sI fun x => Pr n u ↑x * Pr n u ↑x) = … ∧ (((sI fun x => ⟪tg v x, tg v x⟫) - 2 * sI fun x => ⟪tg v x, tg (Pr n u) x⟫) + sI fun x => ⟪tg (Pr n u) x, tg (Pr n u) x⟫) = … -/ constructor <;> linarith [h.1,h.2]
lemma Kn_span (n) : Kn n∈Submodule.span ℝ (Set.range PL) := by
  have s (l) : PL l∈Submodule.span ℝ (Set.range PL) := Submodule.subset_span ⟨l,rfl⟩
  induction n with
  --> ⊢ Kn 0 ∈ Submodule.span ℝ (Set.range PL)
  | zero => convert s 0; ext; /-> x✝ : ℝ  ⊢ Kn 0 x✝ = PL 0 x✝ -/ simp [Kn]
  | succ n h =>
    --> h : Kn n ∈ Submodule.span ℝ (Set.range PL)  ⊢ Kn (n + 1) ∈ Submodule.span ℝ (Set.range PL)
    have : Kn (n+1)=(1/2:ℝ)•(id*Kn n+Kn n) := by ext; simp [Kn]; /-> x✝ : ℝ  ⊢ ((x✝ + 1) / 2) ^ (n + 1) = 2⁻¹ * (x✝ * ((x✝ + 1) / 2) ^ n + ((x✝ + 1) / 2) ^ n) -/ ring
    rw [this]; refine Submodule.smul_mem _ _ (add_mem ?_ h)
    --> ⊢ id * Kn n ∈ Submodule.span ℝ (Set.range PL)
    clear this; generalize Kn n=f at h
    --> f : ℝ → ℝ;  h : f ∈ Submodule.span ℝ (Set.range PL)  ⊢ id * f ∈ Submodule.span ℝ (Set.range PL)
    induction h using Submodule.span_induction with
    --> h : f ∈ Set.range PL
    | mem f h => obtain ⟨l,rfl⟩ := h; rw [show id*PL l=_ from funext (PL_x l)]; /-> l : ℕ  ⊢ (fun x => (↑l + 1) / (2 * ↑l + 1) * PL (l + 1) x + ↑l / (2 * ↑l + 1) * PL (l - 1) x) ∈ Submodule.span ℝ (Set.range PL) -/ exact add_mem (Submodule.smul_mem _ (_:ℝ) (s _)) (Submodule.smul_mem _ (_:ℝ) (s _))
    --> ⊢ id * 0 ∈ Submodule.span ℝ (Set.range PL)
    | zero => simp
    --> hx✝ : x✝ ∈ Submodule.span ℝ (Set.range PL);  hy✝ : y✝ ∈ Submodule.span ℝ (Set.range PL)
    --> a : id * x✝ ∈ Submodule.span ℝ (Set.range PL);  b : id * y✝ ∈ Submodule.span ℝ (Set.range PL)
    --> ⊢ id * (x✝ + y✝) ∈ Submodule.span ℝ (Set.range PL)
    | add _ _ _ _ a b => rw [mul_add]; /-> ⊢ id * x✝ + id * y✝ ∈ Submodule.span ℝ (Set.range PL) -/ exact add_mem a b
    --> a✝ : ℝ;  hx✝ : x✝ ∈ Submodule.span ℝ (Set.range PL);  a : id * x✝ ∈ Submodule.span ℝ (Set.range PL)
    --> ⊢ id * a✝ • x✝ ∈ Submodule.span ℝ (Set.range PL)
    | smul _ _ _ a => rw [mul_smul_comm]; /-> ⊢ a✝ • (id * x✝) ∈ Submodule.span ℝ (Set.range PL) -/ exact Submodule.smul_mem _ _ a
lemma Hi_small {u} (c : C1 u) {ε:ℝ} (e : 0<ε) (k) : ∃ n≥k, ip (Hi n u) (Hi n u)≤ε := by
  obtain ⟨m,hm⟩ := (Kn_ap (f := fun x => u x) (by fun_prop) (Real.sqrt_pos.2 e)).exists
  --> m : ℕ;  hm : ∀ (a : ↑S2), |((↑m + 1) * sI fun x => Kn m (dt a x) * u ↑x) - u ↑a| ≤ √ε
  obtain ⟨a,ha⟩ := Finsupp.mem_span_range_iff_exists_finsupp.1 (Kn_span m)
  --> a : ℕ →₀ ℝ;  ha : (a.sum fun i a => a • PL i) = Kn m
  obtain ⟨n,hn⟩ := a.support.exists_nat_subset_range
  --> n : ℕ;  hn : a.support ⊆ range n
  refine ⟨n+k,by omega,?_⟩
  --> ⊢ ip (Hi (n + k) u) (Hi (n + k) u) ≤ ε
  rw [Finsupp.sum_of_support_subset a (hn.trans (range_mono (Nat.le_add_right n k))) _ (by simp)] at ha
  --> ha : ∑ x ∈ range (n + k), a x • PL x = Kn m
  generalize n+k=n at *
  --> hn : a.support ⊆ range n✝;  ha : ∑ x ∈ range n, a x • PL x = Kn m  ⊢ ip (Hi n u) (Hi n u) ≤ ε
  let v (x) := ∑ l∈range n, (1-(m+1)*a l/(2*l+1))*Pr l u x
  have cv : C1 v := by fun_prop
  have o : ip v (Hi n u)=0 := by
    rw [ip_sum _ (by intro; fun_prop) (Hi_c1 n c)]; /-> ⊢ ∑ i ∈ range n, ip (fun x => (1 - (↑m + 1) * a i / (2 * ↑i + 1)) * Pr i u x) (Hi n u) = 0 -/ exact sum_eq_zero fun l h => by rw [ip_mul,ip_comm,Hi_ip n c (Pr_e l u),if_pos (mem_range.1 h),mul_zero]
  have := sI_le (fun x => Hi n u x*Hi n u x+2*(v x*Hi n u x)) (fun _ => ε) fun x => by
    --> x : ↑S2  ⊢ Hi n u ↑x * Hi n u ↑x + 2 * (v ↑x * Hi n u ↑x) ≤ ε
    have h := hm x
    --> h : |((↑m + 1) * sI fun x_1 => Kn m (dt x x_1) * u ↑x_1) - u ↑x| ≤ √ε
    have : (m+1)*sI (fun y => Kn m (dt x y)*u y)=∑ l∈range n, Pr l u x-v x := by
      simp only [←ha,Finset.sum_apply,Pi.smul_apply,smul_eq_mul,sum_mul,mul_assoc,v,Pr_ker _ c.continuous,ZL]; slin
      --> ⊢ ((↑m + 1) * ∑ x_1 ∈ range n, a x_1 * sI fun x_2 => PL x_1 (dt x x_2) * u ↑x_2) = (∑ x_1 ∈ range n, (2 * ↑x_1 + 1) * sI fun x_2 => PL x_1 (dt x x_2) * u ↑x_2) - ∑ x_1 ∈ range n, (1 - (↑m + 1) * a x_1 / (2 * ↑x_1 + 1)) * ((2 * ↑x_1 + 1) * sI fun x_2 => PL x_1 (dt x x_2) * u ↑x_2)
      rw [mul_sum,←sum_sub_distrib]; refine sum_congr rfl fun _ _ => ?_; generalize sI _=s; field_simp; /-> x✝ : x✝¹ ∈ range n;  s : ℝ  ⊢ (↑m + 1) * a x✝¹ * s = s * (2 * ↑x✝¹ + 1 - (2 * ↑x✝¹ + 1 - (↑m + 1) * a x✝¹)) -/ ring
    rw [this,Real.le_sqrt (abs_nonneg _) e.le,sq_abs] at h
    --> h : (∑ l ∈ range n, Pr l u ↑x - v ↑x - u ↑x) ^ 2 ≤ ε
    unfold Hi; /-> ⊢ (u ↑x - ∑ l ∈ range n, Pr l u ↑x) * (u ↑x - ∑ l ∈ range n, Pr l u ↑x) + 2 * (v ↑x * (u ↑x - ∑ l ∈ range n, Pr l u ↑x)) ≤ ε -/ linarith [sq_nonneg (v x)]
  --> this : (sI fun x => Hi n u ↑x * Hi n u ↑x + 2 * (v ↑x * Hi n u ↑x)) ≤ sI fun x => ε
  slin at this; unfold ip at *; /-> o : (sI fun x => v ↑x * Hi n u ↑x) = 0;  this : ((sI fun x => Hi n u ↑x * Hi n u ↑x) + 2 * sI fun x => v ↑x * Hi n u ↑x) ≤ ε  ⊢ (sI fun x => Hi n u ↑x * Hi n u ↑x) ≤ ε -/ linarith
lemma poinc {u} (c : C1 u) (k) : lam k*(ip u u-∑ l∈range k, nl l u)≤en u u-∑ l∈range k, lam l*nl l u := by
  refine le_of_forall_pos_le_add fun ε e => ?_
  --> ε : ℝ;  e : 0 < ε
  --> ⊢ lam k * (ip u u - ∑ l ∈ range k, nl l u) ≤ en u u - ∑ l ∈ range k, lam l * nl l u + ε
  have p := lam_nn k
  --> p : 0 ≤ lam k
  obtain ⟨n,h,s⟩ := Hi_small c (show 0<ε/(lam k+1) by positivity) k
  --> n : ℕ;  h : n ≥ k;  s : ip (Hi n u) (Hi n u) ≤ ε / (lam k + 1)
  have a := en_nn (Hi n u); have b := ip_nn (Hi n u)
  --> a : 0 ≤ en (Hi n u) (Hi n u);  b : 0 ≤ ip (Hi n u) (Hi n u)
  rw [le_div_iff₀ (by positivity)] at s
  --> s : ip (Hi n u) (Hi n u) * (lam k + 1) ≤ ε
  simp only [Hi_n n c,←sum_range_add_sum_Ico _ h] at a s b
  --> a : 0 ≤ en u u - (∑ l ∈ range k, lam l * nl l u + ∑ l ∈ Ico k n, lam l * nl l u)
  --> s : (ip u u - (∑ l ∈ range k, nl l u + ∑ l ∈ Ico k n, nl l u)) * (lam k + 1) ≤ ε
  --> b : 0 ≤ ip u u - (∑ l ∈ range k, nl l u + ∑ l ∈ Ico k n, nl l u)
  have : lam k*∑ l∈Ico k n, nl l u≤∑ l∈Ico k n, lam l*nl l u := by
    rw [mul_sum]; /-> ⊢ ∑ i ∈ Ico k n, lam k * nl i u ≤ ∑ l ∈ Ico k n, lam l * nl l u -/ exact sum_le_sum fun l h => mul_le_mul_of_nonneg_right (lam_mono.monotone (mem_Ico.1 h).1) (nl_nn _ _)
  linarith
lemma bessel {u} (c : Continuous u) (n) : ∑ l∈range n, nl l u≤ ip u u := by
  have := sI_le (fun x => 2*∑ l∈range n, u x*Pr l u x) (fun x => u x*u x+∑ l∈range n, ∑ k∈range n, Pr l u x*Pr k u x) fun x => by
    --> x : ↑S2
    --> ⊢ 2 * ∑ l ∈ range n, u ↑x * Pr l u ↑x ≤ u ↑x * u ↑x + ∑ l ∈ range n, ∑ k ∈ range n, Pr l u ↑x * Pr k u ↑x
    rw [←sum_mul_sum,←mul_sum]; /-> ⊢ 2 * (u ↑x * ∑ i ∈ range n, Pr i u ↑x) ≤ u ↑x * u ↑x + (∑ i ∈ range n, Pr i u ↑x) * ∑ j ∈ range n, Pr j u ↑x -/ linarith [sq_nonneg (u x-∑ l∈range n, Pr l u x)]
  --> this : (sI fun x => 2 * ∑ l ∈ range n, u ↑x * Pr l u ↑x) ≤ sI fun x => u ↑x * u ↑x + ∑ l ∈ range n, ∑ k ∈ range n, Pr l u ↑x * Pr k u ↑x
  slin at this; simp only [←ip.eq_1,Pr_ie (Pr_e _ u) c,nl_eq _ c,sum_ite_eq,sum_ite_mem,inter_self] at this; /-> this : 2 * ∑ x ∈ range n, nl x u ≤ ip u u + ∑ x ∈ range n, nl x u -/ linarith
end
noncomputable section
open MeasureTheory Finset
open scoped RealInnerProductSpace
section
variable {T : Type} [MeasurableSpace T] {f g : T→ℝ}
structure Bd (f : T→ℝ) : Prop where
  m : Measurable f
  b : ∃ C, ∀ x, |f x|≤C
lemma Bd.const (c:ℝ) : Bd fun _:T => c := ⟨measurable_const,_,fun _ => le_rfl⟩
lemma Bd.add (a : Bd f) (b : Bd g) : Bd fun x => f x+g x := by
  obtain ⟨a,C,c⟩ := a; obtain ⟨b,D,d⟩ := b; exact ⟨a.add b,C+D,fun x => (abs_add_le _ _).trans (add_le_add (c x) (d x))⟩
lemma Bd.mul (a : Bd f) (b : Bd g) : Bd fun x => f x*g x := by
  obtain ⟨a,C,c⟩ := a; obtain ⟨b,D,d⟩ := b; exact ⟨a.mul b,C*D,fun x => norm_mul_le_of_le (a₁ := f x) (c x) (d x)⟩
lemma Bd.sum {ι : Type} (s : Finset ι) {f : ι→T→ℝ} (a : ∀ i∈s, Bd (f i)) : Bd fun x => ∑ i∈s, f i x := by
  rw [←sum_fn]; exact sum_induction _ Bd (fun _ _ => Bd.add) (.const 0) a
lemma Bd.comp {U : Type} [MeasurableSpace U] (a : Bd f) {k : U→T} (h : Measurable k) : Bd fun x => f (k x) := ⟨a.m.comp h,a.b.imp fun _ h _ => h _⟩
lemma Bd.int {μ : Measure T} (a : Bd f) (h : Integrable g μ) : Integrable (fun x => g x*f x) μ := h.mul_bdd a.m.aestronglyMeasurable (.of_forall a.b.choose_spec)
variable [NormedAddCommGroup T]
structure Nice (f : T→ℝ) : Prop where
  b : Bd f
  s : HasCompactSupport f
lemma Nice.int {μ : Measure T} [IsFiniteMeasureOnCompacts μ] (a : Nice f) : Integrable f μ :=
  (integrableOn_iff_integrable_of_support_subset (subset_tsupport f)).1 (Measure.integrableOn_of_bounded a.s.measure_ne_top a.b.m.aestronglyMeasurable (.of_forall a.b.b.choose_spec))
lemma Nice.mul (a : Nice f) (b : Bd g) : Nice fun x => g x*f x := ⟨b.mul a.b,a.s.mul_left⟩
lemma Nice.add (a : Nice f) (b : Nice g) : Nice fun x => f x+g x := ⟨a.b.add b.b,a.s.add b.s⟩
lemma Nice.zero : Nice fun _:T => 0 := ⟨.const 0,.zero⟩
lemma Nice.sum {ι : Type} (s : Finset ι) {f : ι→T→ℝ} (a : ∀ i, Nice (f i)) : Nice fun x => ∑ i∈s, f i x := by
  rw [←sum_fn]; /-> ⊢ Nice (∑ c ∈ s, f c) -/ exact sum_induction _ Nice (fun _ _ => Nice.add) .zero fun i _ => a i
lemma Nice.cont [BorelSpace T] (a : Continuous f) (b : HasCompactSupport f) : Nice f := ⟨⟨a.measurable,b.exists_bound_of_continuous a⟩,b⟩
lemma cs_iff [ProperSpace T] : HasCompactSupport f ↔ ∃ R, 0≤R ∧ ∀ x, f x≠0 → ‖x‖≤R := by
  constructor
  --> ⊢ HasCompactSupport f → ∃ R, 0 ≤ R ∧ ∀ (x : T), f x ≠ 0 → ‖x‖ ≤ R
  · intro h; obtain ⟨R,p,k⟩ := h.isBounded.exists_pos_norm_le; /-> h : HasCompactSupport f;  R : ℝ;  p : R > 0;  k : ∀ x ∈ tsupport f, ‖x‖ ≤ R -/ exact ⟨R,p.le,fun x h => k x (subset_tsupport _ h)⟩
  --> ⊢ (∃ R, 0 ≤ R ∧ ∀ (x : T), f x ≠ 0 → ‖x‖ ≤ R) → HasCompactSupport f
  · rintro ⟨R,_,h⟩; /-> R : ℝ;  left✝ : 0 ≤ R;  h : ∀ (x : T), f x ≠ 0 → ‖x‖ ≤ R -/ exact .of_support_subset_isCompact (isCompact_closedBall 0 R) fun x k => by simpa using h x k
end
abbrev Cf := Fin 21→Space
abbrev Cz := Fin 20→Space
def ins (i : Fin 21) (z : Cz) (y : Space) : Cf := i.insertNth y z
@[simp] lemma ins_i (i z y) : ins i z y i=y := by simp [ins]
@[simp] lemma ins_u (i z y w) : Function.update (ins i z y) i w=ins i z w := by simp [ins]
lemma ins_mp (i) : ∃ e : Space×Cz ≃ᵐ Cf, MeasurePreserving e ((volume : Measure Space).prod volume) volume ∧ ∀ p, e p=ins i p.2 p.1 :=
  ⟨_,(volume_preserving_piFinSuccAbove (fun _:Fin 21 => Space) i).symm,fun _ => rfl⟩
lemma fub (i) {F : Cf→ℝ} (h : Integrable F) : Integrable (fun z => ∫ y, F (ins i z y)) ∧ ∫ x, F x=∫ z, ∫ y, F (ins i z y) := by
  obtain ⟨e,m,k⟩ := ins_mp i
  --> e : Space × Cz ≃ᵐ Cf;  m : MeasurePreserving (⇑e) (volume.prod volume) volume
  --> k : ∀ (p : Space × Cz), e p = ins i p.2 p.1
  have := (m.integrable_comp_emb e.measurableEmbedding).2 h
  --> this : Integrable (F ∘ ⇑e) (volume.prod volume)
  rw [←m.integral_comp']; simp only [Function.comp_def,k] at this ⊢
  --> this : Integrable (fun x => F (ins i x.2 x.1)) (volume.prod volume)
  --> ⊢ … ∧ ∫ (x : Space × Cz), F (ins i x.2 x.1) ∂volume.prod volume = …
  exact ⟨this.integral_prod_right,integral_prod_symm _ this⟩
def l2 (a b : Space→ℝ) := ∫ y, a y*b y
lemma l2_comm (a b) : l2 a b=l2 b a := by simp only [l2,mul_comm]
lemma l2_nn (a) : 0≤l2 a a := integral_nonneg fun _ => mul_self_nonneg _
def pe (a b : Space→ℝ) (i : Fin 21) (f : Cf→ℝ) (x : Cf) := a (x i)*∫ y, b y*f (Function.update x i y)
section
variable {a b c d : Space→ℝ} {f g : Cf→ℝ}
lemma pe_int (B : Nice b) (F : Bd f) (x i) : Integrable fun y => b y*f (Function.update x i y) := (F.comp (measurable_update x)).int B.int
lemma pe_n (A : Nice a) (B : Nice b) (F : Nice f) (i) : Nice (pe a b i f) := by
  obtain ⟨C,h⟩ := F.b.b
  --> C : ℝ;  h : ∀ (x : Cf), |f x| ≤ C
  refine ⟨(A.b.comp (measurable_pi_apply i)).mul ⟨?_,∫ y, |b y| *C,fun x => ?_⟩,?_⟩
  --> ⊢ Measurable fun x => ∫ (y : Space), b y * f (Function.update x i y)
  · exact (StronglyMeasurable.integral_prod_right' (f := fun p:Cf×Space => b p.2*f (Function.update p.1 i p.2)) ((B.b.m.comp measurable_snd).mul (F.b.m.comp measurable_update')).stronglyMeasurable).measurable
  --> x : Cf  ⊢ |∫ (y : Space), b y * f (Function.update x i y)| ≤ ∫ (y : Space), |b y| * C
  · exact norm_integral_le_of_norm_le (G := ℝ) (B.int.abs.mul_const C) (.of_forall fun y => norm_mul_le_of_le le_rfl (h _))
  --> ⊢ HasCompactSupport (pe a b i f)
  · obtain ⟨R,r,p⟩ := cs_iff.1 A.s; obtain ⟨S,s,q⟩ := cs_iff.1 F.s
    --> R : ℝ;  r : 0 ≤ R;  p : ∀ (x : Space), a x ≠ 0 → ‖x‖ ≤ R;  S : ℝ;  s : 0 ≤ S
    --> q : ∀ (x : Cf), f x ≠ 0 → ‖x‖ ≤ S
    refine cs_iff.2 ⟨R+S,by positivity,fun x h => (pi_norm_le_iff_of_nonneg (by positivity)).2 fun j => ?_⟩
    --> x : Cf;  h : pe a b i f x ≠ 0;  j : Fin 21  ⊢ ‖x j‖ ≤ R + S
    obtain ⟨u,v⟩ := mul_ne_zero_iff.1 h
    --> u : a (x i) ≠ 0;  v : ∫ (y : Space), b y * f (Function.update x i y) ≠ 0
    by_cases e : j=i
    --> e : j = i
    · rw [e]; /-> ⊢ ‖x i‖ ≤ R + S -/ linarith [p _ u]
    --> e : ¬j = i
    · obtain ⟨y,k⟩ : ∃ y, f (Function.update x i y)≠0 := by by_contra! k; /-> k : ∀ (y : Space), f (Function.update x i y) = 0  ⊢ False -/ simp [k] at v
      have := (norm_le_pi_norm _ j).trans (q _ k); simp [e] at this; /-> this : ‖x j‖ ≤ S -/ linarith
lemma pe_sl (A : Nice a) (B : Nice b) (F : Nice f) (G : Nice g) (i) :
    Integrable (fun z => l2 b (fun y => f (ins i z y))*l2 a (fun y => g (ins i z y))) ∧ ∫ x, pe a b i f x*g x=∫ z, l2 b (fun y => f (ins i z y))*l2 a (fun y => g (ins i z y)) := by
  have this (z) : ∫ y, pe a b i f (ins i z y)*g (ins i z y)=l2 b (fun y => f (ins i z y))*l2 a (fun y => g (ins i z y)) := by
    rw [l2,l2,←integral_const_mul]; congr 1; ext y; simp only [pe,ins_i,ins_u]; /-> y : Space  ⊢ (a y * ∫ (y : Space), b y * f (ins i z y)) * g (ins i z y) = (∫ (y : Space), b y * f (ins i z y)) * (a y * g (ins i z y)) -/ ring
  simpa only [this] using fub i (G.mul (pe_n A B F i).b).int
lemma pe_sum (B : Nice b) {f : Fin 21→Cf→ℝ} (F : ∀ j, Nice (f j)) (s i x) : pe a b i (fun x => ∑ j∈s, f j x) x=∑ j∈s, pe a b i (f j) x := by
  simp only [pe,mul_sum,integral_finset_sum s fun j _ => pe_int B (F j).b x i]
lemma pe_pe (i x) : pe a b i (pe c d i f) x=l2 b c*pe a d i f x := by
  simp only [pe,Function.update_self,Function.update_idem,←mul_assoc,integral_mul_const,l2]; /-> ⊢ (a (x i) * ∫ (a : Space), b a * c a) * ∫ (y : Space), d y * f (Function.update x i y) = (∫ (y : Space), b y * c y) * a (x i) * ∫ (y : Space), d y * f (Function.update x i y) -/ ring
lemma pe_ne {i j} (h : i≠j) (x) : pe a b i (pe c d j f) x=a (x i)*c (x j)*∫ y, ∫ w, b y*d w*f (Function.update (Function.update x i y) j w) := by
  simp only [pe,Function.update_of_ne h.symm,←integral_const_mul]; congr 1; ext y; congr 1; ext w; /-> y w : Space  ⊢ a (x i) * (b y * (c (x j) * (d w * …))) = a (x i) * c (x j) * (b y * d w * f (Function.update (Function.update x i y) j w)) -/ ring
lemma pe_comm (B : Nice b) (D : Nice d) (F : Nice f) {i j} (h : i≠j) (x) : pe a b i (pe c d j f) x=pe c d j (pe a b i f) x := by
  rw [pe_ne h,pe_ne h.symm,integral_integral_swap]
  --> ⊢ a (x i) * c (x j) * ∫ (y : Space) (x_1 : Space), b x_1 * d y * f (Function.update (Function.update x i x_1) j y) = c (x j) * a (x i) * ∫ (y : Space) (w : Space), d y * b w * f (Function.update (Function.update x j y) i w)
  · simp only [Function.update_comm h,mul_comm]
  --> ⊢ Integrable (Function.uncurry fun y w => b y * d w * f (Function.update (Function.update x i y) j w)) (volume.prod volume)
  · exact (F.b.comp (k := fun p:Space×Space => Function.update (Function.update x i p.1) j p.2) (by fun_prop)).int (B.int.mul_prod D.int)
lemma pe_anti (B : Nice b) (D : Nice d) (F : Nice f) {i j} (h : i≠j) (k : ∀ x, f (x∘Equiv.swap i j)= -f x) (x) : pe a b i (pe c d j f) x+pe a d i (pe c b j f) x=0 := by
  have this (y w) : f (Function.update (Function.update x i y) j w)= -f (Function.update (Function.update x j y) i w) := by
    rw [←k]; congr 1; funext l; simp only [Function.comp,Function.update_apply,Equiv.swap_apply_def]; /-> l : Fin 21  ⊢ (if l = j then w else if l = i then y else x l) = if (if l = i then j else if l = j then i else l) = i then w else if (if l = i then j else if l = j then i else l) = j then y else x (if l = i then j else if l = j then i else l) -/ grind
  rw [pe_comm D B F h,pe_ne h,pe_ne h.symm]; simp only [this,mul_neg,integral_neg]; /-> ⊢ -(a (x i) * c (x j) * ∫ (a : Space) (a_1 : Space), b a * d a_1 * f (Function.update (Function.update x j a) i a_1)) + c (x j) * a (x i) * ∫ (y : Space) (w : Space), b y * d w * f (Function.update (Function.update x j y) i w) = 0 -/ ring
end
def WS : Submodule ℝ (Cf→ℝ) where
  carrier := {f | Nice f ∧ Pauli 11 f}
  zero_mem' := ⟨.zero,by simp [Pauli]⟩
  add_mem' a b := ⟨a.1.add b.1,fun i j h k x => by simp only [Pi.add_apply,a.2 i j h k,b.2 i j h k]; /-> ⊢ -a✝ x + -b✝ x = -(a✝ x + b✝ x) -/ ring⟩
  smul_mem' c _ a := ⟨a.1.mul (.const c),fun i j h k x => by simp [a.2 i j h k]⟩
def WF : Type := WS
instance : AddCommGroup WF := inferInstanceAs (AddCommGroup WS)
instance : Module ℝ WF := inferInstanceAs (Module ℝ WS)
def WF.v (f : WF) : Cf→ℝ := Subtype.val f
lemma WF.n (f : WF) : Nice f.v := (Subtype.prop f).1
lemma WF.p (f : WF) : Pauli 11 f.v := (Subtype.prop f).2
lemma WF.ext {f g : WF} (h : ∀ x, f.v x=g.v x) : f=g := Subtype.ext (funext h)
lemma WF.va (f g : WF) (x) : (f+g).v x=f.v x+g.v x := rfl
lemma WF.vs (f g : WF) (x) : (f-g).v x=f.v x-g.v x := rfl
lemma WF.vm (c:ℝ) (g : WF) (x) : (c•g).v x=c*g.v x := rfl
@[reducible] def wcore : PreInnerProductSpace.Core ℝ WF where
  inner f g := ∫ x, f.v x*g.v x
  conj_inner_symm f g := by simp [mul_comm]
  re_inner_nonneg f := integral_nonneg fun _ => mul_self_nonneg _
  add_left f g h := by simp only [WF.va,add_mul]; /-> ⊢ ∫ (x : Cf), f.v x * h.v x + g.v x * h.v x = (∫ (x : Cf), f.v x * h.v x) + ∫ (x : Cf), g.v x * h.v x -/ exact integral_add (h.n.mul f.n.b).int (h.n.mul g.n.b).int
  smul_left f g c := by simp [WF.vm,mul_assoc,integral_const_mul]
instance : SeminormedAddCommGroup WF := InnerProductSpace.Core.toSeminormedAddCommGroup (c := wcore)
instance : InnerProductSpace ℝ WF := .ofCore wcore
lemma WF.inn (f g : WF) : ⟪f,g⟫=∫ x, f.v x*g.v x := rfl
abbrev Orb := {a : Space→ℝ // Nice a}
def spn (s : Bool) : Finset (Fin 21) := {i | decide (i.val<11)=s}
def EE (s : Bool) (a b : Orb) : WF→ₗ[ℝ]WF where
  toFun f := ⟨fun x => ∑ i∈spn s, pe a b i f.v x,.sum _ (pe_n a.2 b.2 f.n),fun i j h k x => by
    --> ⊢ (fun x => ∑ i ∈ spn s, pe (↑a) (↑b) i f.v x) (x ∘ ⇑(Equiv.swap i j)) = -(fun x => ∑ i ∈ spn s, pe (↑a) (↑b) i f.v x) x
    dsimp only; rw [←sum_neg_distrib]; refine sum_equiv (Equiv.swap i j) (fun l => ?_) fun l _ => ?_
    --> l : Fin 21  ⊢ l ∈ spn s ↔ (Equiv.swap i j) l ∈ spn s
    · simp only [spn,mem_filter,mem_univ,true_and,Equiv.swap_apply_def]; /-> ⊢ decide (↑l < 11) = s ↔ decide (↑(if l = i then j else if l = j then i else l) < 11) = s -/ grind
    --> l : Fin 21;  x✝ : l ∈ spn s
    --> ⊢ pe (↑a) (↑b) l f.v (x ∘ ⇑(Equiv.swap i j)) = -pe (↑a) (↑b) ((Equiv.swap i j) l) f.v x
    · simp only [pe,←Function.update_comp_eq_of_injective x (Equiv.swap i j).injective,f.p i j h k,mul_neg,integral_neg,Function.comp_apply]⟩
  map_add' f g := WF.ext fun x => by
    --> ⊢ WF.v ⟨fun x => ∑ i ∈ spn s, pe (↑a) (↑b) i (f + g).v x, ⋯⟩ x = (⟨fun x => ∑ i ∈ spn s, pe (↑a) (↑b) i f.v x, ⋯⟩ + ⟨fun x => ∑ i ∈ spn s, pe (↑a) (↑b) i g.v x, ⋯⟩).v x
    show ∑ i∈spn s, pe a b i (f+g).v x=∑ i∈spn s, pe a b i f.v x+∑ i∈spn s, pe a b i g.v x
    rw [←sum_add_distrib]; refine sum_congr rfl fun i _ => ?_
    --> i : Fin 21;  x✝ : i ∈ spn s
    --> ⊢ pe (↑a) (↑b) i (f + g).v x = pe (↑a) (↑b) i f.v x + pe (↑a) (↑b) i g.v x
    simp only [pe,WF.va,mul_add,integral_add (pe_int b.2 f.n.b x i) (pe_int b.2 g.n.b x i)]
  map_smul' c f := WF.ext fun x => by
    --> ⊢ WF.v ⟨fun x => ∑ i ∈ spn s, pe (↑a) (↑b) i (c • f).v x, ⋯⟩ x = ((RingHom.id ℝ) c • ⟨fun x => ∑ i ∈ spn s, pe (↑a) (↑b) i f.v x, ⋯⟩).v x
    show ∑ i∈spn s, pe a b i (c•f).v x=c*∑ i∈spn s, pe a b i f.v x
    rw [mul_sum]; refine sum_congr rfl fun i _ => ?_
    --> i : Fin 21;  x✝ : i ∈ spn s  ⊢ pe (↑a) (↑b) i (c • f).v x = c * pe (↑a) (↑b) i f.v x
    simp only [pe,WF.vm,mul_left_comm _ c,integral_const_mul]
lemma EE_v (s a b f) : (EE s a b f).v=fun x => ∑ i∈spn s, pe a b i f.v x := rfl
lemma EE_in (s a b f g) : ⟪EE s a b f,g⟫=∑ i∈spn s, ∫ z, l2 b (fun y => f.v (ins i z y))*l2 a (fun y => g.v (ins i z y)) := by
  simp only [WF.inn,EE_v,sum_mul]; rw [integral_finset_sum _ fun i _ => (g.n.mul (pe_n a.2 b.2 f.n i).b).int]
  --> ⊢ ∑ i ∈ spn s, ∫ (a_1 : Cf), pe (↑a) (↑b) i f.v a_1 * g.v a_1 ∂volume = …
  exact sum_congr rfl fun i _ => (pe_sl a.2 b.2 f.n g.n i).2
lemma EE_adj (s a b f g) : ⟪EE s a b f,g⟫=⟪EE s b a g,f⟫ := by simp only [EE_in,mul_comm]
lemma EE_2 (s t a b c d f x) : (EE s a b (EE t c d f)).v x=∑ i∈spn s, ∑ j∈spn t, pe a b i (pe c d j f.v) x := by
  simp only [EE_v,pe_sum b.2 (pe_n c.2 d.2 f.n)]
lemma EE_c (s a b c d f) : EE s a b (EE s c d f)-EE s c d (EE s a b f)=l2 b c•EE s a d f-l2 d a•EE s c b f := WF.ext fun x => by
  --> ⊢ ((EE s a b) ((EE s c d) f) - (EE s c d) ((EE s a b) f)).v x = (l2 ↑b ↑c • (EE s a d) f - l2 ↑d ↑a • (EE s c b) f).v x
  simp only [WF.vs,WF.vm,EE_2]; rw [sum_comm]; simp only [EE_v,mul_sum,←sum_sub_distrib]
  --> ⊢ ∑ x_1 ∈ spn s, ∑ x_2 ∈ spn s, (pe (↑a) (↑b) x_2 (pe (↑c) (↑d) x_1 f.v) x - pe (↑c) (↑d) x_1 (pe (↑a) (↑b) x_2 f.v) x) = ∑ x_1 ∈ spn s, (l2 ↑b ↑c * pe (↑a) (↑d) x_1 f.v x - l2 ↑d ↑a * pe (↑c) (↑b) x_1 f.v x)
  refine sum_congr rfl fun i h => ?_
  --> i : Fin 21;  h : i ∈ spn s
  --> ⊢ ∑ x_1 ∈ spn s, (pe (↑a) (↑b) x_1 (pe (↑c) (↑d) i f.v) x - pe (↑c) (↑d) i (pe (↑a) (↑b) x_1 f.v) x) = l2 ↑b ↑c * pe (↑a) (↑d) i f.v x - l2 ↑d ↑a * pe (↑c) (↑b) i f.v x
  rw [sum_eq_single_of_mem i h fun j _ k => sub_eq_zero.2 (pe_comm b.2 d.2 f.n k x),pe_pe,pe_pe]
lemma EE_d {s t} (h : s≠t) (a b c d f) : EE s a b (EE t c d f)=EE t c d (EE s a b f) := WF.ext fun x => by
  --> ⊢ ((EE s a b) ((EE t c d) f)).v x = ((EE t c d) ((EE s a b) f)).v x
  simp only [EE_2]; rw [sum_comm]
  --> ⊢ ∑ y ∈ spn t, ∑ x_1 ∈ spn s, pe (↑a) (↑b) x_1 (pe (↑c) (↑d) y f.v) x = ∑ i ∈ spn t, ∑ j ∈ spn s, pe (↑c) (↑d) i (pe (↑a) (↑b) j f.v) x
  exact sum_congr rfl fun i p => sum_congr rfl fun j q => pe_comm b.2 d.2 f.n (by simp only [spn,mem_filter] at p q; grind) x
lemma EE_p (s a b c d f) : EE s a b (EE s c d f)+EE s a d (EE s c b f)=l2 b c•EE s a d f+l2 d c•EE s a b f := WF.ext fun x => by
  --> ⊢ ((EE s a b) ((EE s c d) f) + (EE s a d) ((EE s c b) f)).v x = (l2 ↑b ↑c • (EE s a d) f + l2 ↑d ↑c • (EE s a b) f).v x
  simp only [WF.va,WF.vm,EE_2]; simp only [EE_v,mul_sum,←sum_add_distrib]
  --> ⊢ ∑ x_1 ∈ spn s, ∑ x_2 ∈ spn s, (pe (↑a) (↑b) x_1 (pe (↑c) (↑d) x_2 f.v) x + pe (↑a) (↑d) x_1 (pe (↑c) (↑b) x_2 f.v) x) = ∑ x_1 ∈ spn s, (l2 ↑b ↑c * pe (↑a) (↑d) x_1 f.v x + l2 ↑d ↑c * pe (↑a) (↑b) x_1 f.v x)
  refine sum_congr rfl fun i h => ?_
  --> i : Fin 21;  h : i ∈ spn s
  --> ⊢ ∑ x_1 ∈ spn s, (pe (↑a) (↑b) i (pe (↑c) (↑d) x_1 f.v) x + pe (↑a) (↑d) i (pe (↑c) (↑b) x_1 f.v) x) = l2 ↑b ↑c * pe (↑a) (↑d) i f.v x + l2 ↑d ↑c * pe (↑a) (↑b) i f.v x
  rw [sum_eq_single_of_mem i h fun j q k => pe_anti b.2 d.2 f.n k.symm (f.p _ _ k.symm (by simp only [spn,mem_filter] at h q; grind)) x,pe_pe,pe_pe]
attribute [irreducible] EE
lemma EE_sq (s a f) : EE s a a (EE s a a f)=l2 a a•EE s a a f := by
  linear_combination (norm := module) (1/2:ℝ)•EE_p s a a a a f
lemma EE_bd (s a f) : 0≤⟪EE s a a f,f⟫ ∧ ⟪EE s a a f,f⟫≤l2 a a*⟪f,f⟫ := by
  have := real_inner_mul_inner_self_le (EE s a a f) f
  --> this : ⟪(EE s a a) f, f⟫ * ⟪(EE s a a) f, f⟫ ≤ ⟪(EE s a a) f, (EE s a a) f⟫ * ⟪f, f⟫
  rw [EE_adj s a a f (EE _ _ _ _),EE_sq,real_inner_smul_left] at this
  --> this : ⟪(EE s a a) f, f⟫ * ⟪(EE s a a) f, f⟫ ≤ l2 ↑a ↑a * ⟪(EE s a a) f, f⟫ * ⟪f, f⟫
  have := mul_nonneg (l2_nn a) (real_inner_self_nonneg (x := f))
  --> this : 0 ≤ l2 ↑a ↑a * ⟪f, f⟫
  constructor <;> nlinarith
lemma EE_ph (s) (a u : Orb) (f) (o : l2 a u=0) (p : 0<l2 a a) : ‖EE s a u f‖^2≤l2 a a*⟪EE s u u f,f⟫ ∧ ‖EE s a u f‖^2≤l2 u u*(l2 a a*⟪f,f⟫-⟪EE s a a f,f⟫) := by
  have o' := (l2_comm _ _).trans o
  --> o' : l2 ↑u ↑a = 0
  have c (f) : EE s a a (EE s u u f)=EE s u u (EE s a a f) := by simpa [o,o',sub_eq_zero] using EE_c s a a u u f
  have h := congrArg (⟪·,f⟫) (EE_p s u a a u f)
  --> h : ⟪(EE s u a) ((EE s a u) f) + (EE s u u) ((EE s a a) f), f⟫ = ⟪l2 ↑a ↑a • (EE s u u) f + l2 ↑u ↑a • (EE s u a) f, f⟫
  simp only [inner_add_left,real_inner_smul_left,o'] at h
  --> h : ⟪(EE s u a) ((EE s a u) f), f⟫ + ⟪(EE s u u) ((EE s a a) f), f⟫ = l2 ↑a ↑a * ⟪(EE s u u) f, f⟫ + 0 * ⟪(EE s u a) f, f⟫
  rw [EE_adj,real_inner_self_eq_norm_sq] at h
  --> h : ‖(EE s a u) f‖ ^ 2 + ⟪(EE s u u) ((EE s a a) f), f⟫ = l2 ↑a ↑a * ⟪(EE s u u) f, f⟫ + 0 * ⟪(EE s u a) f, f⟫
  have ad (g) : ⟪g,EE s a a f⟫=⟪EE s a a g,f⟫ := by rw [real_inner_comm,EE_adj]
  have A := (EE_bd s u (EE s a a f)).1
  --> A : 0 ≤ ⟪(EE s u u) ((EE s a a) f), (EE s a a) f⟫
  have B := (EE_bd s u (l2 a a•f-EE s a a f)).2
  --> B : ⟪(EE s u u) (l2 ↑a ↑a • f - (EE s a a) f), l2 ↑a ↑a • f - (EE s a a) f⟫ ≤ l2 ↑u ↑u * ⟪l2 ↑a ↑a • f - (EE s a a) f, l2 ↑a ↑a • f - (EE s a a) f⟫
  simp only [inner_sub_right,real_inner_smul_right,ad,map_sub,map_smul,c,EE_sq,inner_sub_left,real_inner_smul_left] at A B
  --> A : 0 ≤ l2 ↑a ↑a * ⟪(EE s u u) ((EE s a a) f), f⟫
  --> B : l2 ↑a ↑a * (l2 ↑a ↑a * ⟪(EE s u u) f, f⟫) - l2 ↑a ↑a * ⟪(EE s u u) ((EE s a a) f), f⟫ - (l2 ↑a ↑a * ⟪(EE s u u) ((EE s a a) f), f⟫ - l2 ↑a ↑a * ⟪(EE s u u) ((EE s a a) f), f⟫) ≤ l2 ↑u ↑u * (l2 ↑a ↑a * (l2 ↑a ↑a * ⟪f, f⟫) - l2 ↑a ↑a * ⟪(EE s a a) f, f⟫ - (l2 ↑a ↑a * ⟪(EE s a a) f, f⟫ - l2 ↑a ↑a * ⟪(EE s a a) f, f⟫))
  constructor <;> apply le_of_mul_le_mul_left _ p <;> rw [eq_sub_of_add_eq h] <;> linarith
def ET (a b : Orb) (f : WF) := EE true a b f+EE false a b f
def ee (f : WF) (a b : Orb) := ⟪ET a b f,f⟫
lemma ET_adj (a b f g) : ⟪ET a b f,g⟫=⟪ET b a g,f⟫ := by simp only [ET,inner_add_left,EE_adj _ a b]
lemma ee_comm (f a b) : ee f a b=ee f b a := ET_adj _ _ _ _
lemma ET_c (a b c d f) : ⟪ET b a f,ET d c f⟫=⟪ET a b f,ET c d f⟫+(l2 b d*ee f a c-l2 a c*ee f b d) := by
  rw [ET_adj,real_inner_comm (ET c d f),ET_adj c d,ee_comm f b,ee,ee,l2_comm a]
  --> ⊢ ⟪ET a b (ET d c f), f⟫ = ⟪ET d c (ET a b f), f⟫ + (l2 ↑b ↑d * ⟪ET a c f, f⟫ - l2 ↑c ↑a * ⟪ET d b f, f⟫)
  simp only [←real_inner_smul_left,←inner_sub_left,←inner_add_left]; refine congrArg (⟪·,f⟫) ?_
  --> ⊢ ET a b (ET d c f) = ET d c (ET a b f) + (l2 ↑b ↑d • ET a c f - l2 ↑c ↑a • ET d b f)
  simp only [ET,map_add,EE_d (show true≠false by simp)]
  --> ⊢ (EE true a b) ((EE true d c) f) + (EE false d c) ((EE true a b) f) + ((EE false a b) ((EE true d c) f) + (EE false a b) ((EE false d c) f)) = (EE true d c) ((EE true a b) f) + (EE false a b) ((EE true d c) f) + ((EE false d c) ((EE true a b) f) + (EE false d c) ((EE false a b) f)) + (l2 ↑b ↑d • ((EE true a c) f + (EE false a c) f) - l2 ↑c ↑a • ((EE true d b) f + (EE false d b) f))
  linear_combination (norm := module) EE_c true a b d c f+EE_c false a b d c f
lemma spn_sum (f : Fin 21→ℝ) : ∑ i∈spn true, f i+∑ i∈spn false, f i=∑ i, f i := by
  rw [←sum_union (by decide)]; /-> ⊢ ∑ x ∈ spn true ∪ spn false, f x = ∑ i, f i -/ congr 1
def GG {g : Space→ℝ} (h : Bd g) (f : WF) : WF := ⟨fun x => (∑ i, g (x i))*f.v x,f.n.mul (.sum _ fun i _ => h.comp (measurable_pi_apply i)),fun i j a b x => by
  --> ⊢ (fun x => (∑ i, g (x i)) * f.v x) (x ∘ ⇑(Equiv.swap i j)) = -(fun x => (∑ i, g (x i)) * f.v x) x
  simp only [f.p i j a b,Function.comp_apply,Equiv.sum_comp (Equiv.swap i j) fun i => g (x i),mul_neg]⟩
lemma GG_v {g} (h : Bd g) (f) : (GG h f).v=fun x => (∑ i, g (x i))*f.v x := rfl
def om {g : Space→ℝ} (h : Bd g) (a : Orb) : Orb := ⟨_,a.2.mul h⟩
lemma GG_c {g} (h : Bd g) (a b f) : ⟪ET a b f,GG h f⟫-⟪ET b a f,GG h f⟫=ee f (om h a) b-ee f a (om h b) := by
  have this (u) : ⟪u,GG h f⟫=⟪GG h u,f⟫ := by simp only [WF.inn,GG_v]; congr 1; ext x; /-> x : Cf  ⊢ u.v x * ((∑ i, g (x i)) * f.v x) = (∑ i, g (x i)) * u.v x * f.v x -/ ring
  rw [this,ET_adj,ee,ee,←inner_sub_left,←inner_sub_left]; refine congrArg (⟪·,f⟫) (WF.ext fun x => ?_)
  --> x : Cf  ⊢ (GG h (ET a b f) - ET a b (GG h f)).v x = (ET (om h a) b f - ET a (om h b) f).v x
  simp only [WF.vs,GG_v,ET,WF.va,EE_v,spn_sum]; rw [mul_sum,←sum_sub_distrib,←sum_sub_distrib]
  --> ⊢ ∑ x_1, ((∑ i, g (x i)) * pe (↑a) (↑b) x_1 f.v x - pe (↑a) (↑b) x_1 (fun x => (∑ i, g (x i)) * f.v x) x) = ∑ x_1, (pe (↑(om h a)) (↑b) x_1 f.v x - pe (↑a) (↑(om h b)) x_1 f.v x)
  refine sum_congr rfl fun i _ => ?_
  --> i : Fin 21;  x✝ : i ∈ univ
  --> ⊢ (∑ i, g (x i)) * pe (↑a) (↑b) i f.v x - pe (↑a) (↑b) i (fun x => (∑ i, g (x i)) * f.v x) x = pe (↑(om h a)) (↑b) i f.v x - pe (↑a) (↑(om h b)) i f.v x
  have this (y) : b.1 y*((∑ j, g (Function.update x i y j))*f.v (Function.update x i y))=(∑ j, g (x j)-g (x i))*(b.1 y*f.v (Function.update x i y))+g y*b.1 y*f.v (Function.update x i y) := by
    simp only [Fin.sum_univ_succAbove _ i,Function.update_self,Function.update_of_ne (Fin.succAbove_ne i _)]; /-> ⊢ ↑b y * ((g y + ∑ x_1, g (x (i.succAbove x_1))) * f.v (Function.update x i y)) = (g (x i) + ∑ x_1, g (x (i.succAbove x_1)) - g (x i)) * … + … -/ ring
  simp only [pe,this,om]; rw [integral_add ((pe_int b.2 f.n.b x i).const_mul _) (pe_int (b.2.mul h) f.n.b x i),integral_const_mul]; /-> ⊢ (∑ i, g (x i)) * (↑a (x i) * ∫ (y : Space), ↑b y * f.v (Function.update x i y)) - ↑a (x i) * (((∑ i, g (x i) - g (x i)) * ∫ (a : Space), ↑b a * f.v (Function.update x i a)) + ∫ (a : Space), g a * ↑b a * f.v (Function.update x i a)) = (g (x i) * ↑a (x i) * ∫ (y : Space), ↑b y * f.v (Function.update x i y)) - ↑a (x i) * ∫ (y : Space), g y * ↑b y * f.v (Function.update x i y) -/ ring
structure Rp (f : WF) (q : (Space→ℝ)→ℝ) (v:ℝ) : Prop where
  i : ∀ i, Integrable fun z => q fun y => f.v (ins i z y)
  e : v=∑ i, ∫ z, q fun y => f.v (ins i z y)
section
variable {f : WF} {q p : (Space→ℝ)→ℝ} {v w : ℝ}
lemma Rp.add (a : Rp f q v) (b : Rp f p w) : Rp f (fun u => q u+p u) (v+w) :=
  ⟨fun i => (a.i i).add (b.i i),by simp only [integral_add (a.i _) (b.i _),sum_add_distrib,a.e,b.e]⟩
lemma Rp.mul (a : Rp f q v) (c) : Rp f (fun u => c*q u) (c*v) :=
  ⟨fun i => (a.i i).const_mul c,by simp only [integral_const_mul,mul_sum,a.e]⟩
lemma Rp.sub (a : Rp f q v) (b : Rp f p w) : Rp f (fun u => q u-p u) (v-w) := by simpa [sub_eq_add_neg] using a.add (b.mul (-1))
lemma Rp.sum {ι : Type} {s : Finset ι} {q : ι→(Space→ℝ)→ℝ} {v : ι→ℝ} (a : ∀ i∈s, Rp f (q i) (v i)) : Rp f (fun u => ∑ i∈s, q i u) (∑ i∈s, v i) :=
  ⟨fun i => integrable_finset_sum _ fun j h => (a j h).i i,by
    --> ⊢ ∑ i ∈ s, v i = ∑ i, ∫ (z : Cz), ∑ i_1 ∈ s, q i_1 fun y => f.v (ins i z y)
    simp only [integral_finset_sum s fun j h => (a j h).i _]; rw [sum_comm]; /-> ⊢ ∑ i ∈ s, v i = ∑ y ∈ s, ∑ x, ∫ (a : Cz), q y fun y => f.v (ins x a y) ∂volume -/ exact sum_congr rfl fun j h => (a j h).e⟩
lemma Rp.ee (f a b) : Rp f (fun u => l2 a.1 u*l2 b.1 u) (ee f a b) :=
  ⟨fun i => (pe_sl b.2 a.2 f.n f.n i).1,by simp only [_root_.ee,ET,inner_add_left,EE_in,spn_sum,mul_comm]⟩
lemma Rp.loc {g : Space→ℝ} (h : ∀ i, Integrable fun x => g (x i)*f.v x^2) : Rp f (fun u => ∫ y, g y*u y^2) (∫ x, (∑ i, g (x i))*f.v x^2) := by
  have this (i) := fub i (h i); simp only [ins_i] at this
  --> this : ∀ (i : Fin 21), Integrable (fun z => ∫ (y : Space), g y * f.v (ins i z y) ^ 2) volume ∧ ∫ (x : Cf), g (x i) * f.v x ^ 2 = ∫ (z : Cz) (y : Space), g y * f.v (ins i z y) ^ 2
  refine ⟨fun i => (this i).1,?_⟩
  --> ⊢ ∫ (x : Cf), (∑ i, g (x i)) * f.v x ^ 2 = ∑ i, ∫ (z : Cz) (y : Space), g y * (fun y => f.v (ins i z y)) y ^ 2
  simp only [sum_mul]; rw [integral_finset_sum _ fun i _ => h i]; /-> ⊢ ∑ i, ∫ (a : Cf), g (a i) * f.v a ^ 2 ∂volume = ∑ x, ∫ (z : Cz) (y : Space), g y * f.v (ins x z y) ^ 2 -/ exact sum_congr rfl fun i _ => (this i).2
lemma WF.n2 (f : WF) : Nice fun x => f.v x^2 := by simpa only [sq] using f.n.mul f.n.b
def Lo (f : WF) (q : (Space→ℝ)→ℝ) (v:ℝ) := ∃ w, Rp f q w ∧ w≤v
lemma Lo.add (a : Lo f q v) (b : Lo f p w) : Lo f (fun u => q u+p u) (v+w) := by
  obtain ⟨_,a,c⟩ := a; obtain ⟨_,b,d⟩ := b; /-> a : Rp f q w✝¹;  c : w✝¹ ≤ v;  b : Rp f p w✝;  d : w✝ ≤ w -/ exact ⟨_,a.add b,add_le_add c d⟩
lemma Lo.mul (a : Lo f q v) {c} (h : 0≤c) : Lo f (fun u => c*q u) (c*v) := by
  obtain ⟨_,a,d⟩ := a; /-> a : Rp f q w✝;  d : w✝ ≤ v -/ exact ⟨_,a.mul c,by gcongr⟩
lemma Lo.sum {ι : Type} (s : Finset ι) {q : ι→(Space→ℝ)→ℝ} {v : ι→ℝ} (a : ∀ i∈s, Lo f (q i) (v i)) : Lo f (fun u => ∑ i∈s, q i u) (∑ i∈s, v i) := by
  choose! w a b using a; /-> w : ι → ℝ;  a : ∀ i ∈ s, Rp f (q i) (w i);  b : ∀ i ∈ s, w i ≤ v i -/ exact ⟨_,.sum a,sum_le_sum b⟩
lemma Rp.lo (a : Rp f q v) : Lo f q v := ⟨_,a,le_rfl⟩
lemma Lo.pauli (n : ⟪f,f⟫=1) (a : Orb) : Lo f (fun u => l2 a u^2) (2*l2 a a) := by
  simp only [sq]; refine ⟨_,.ee f a a,?_⟩
  --> ⊢ ee f a a ≤ 2 * l2 ↑a ↑a
  have this (s) := (EE_bd s a f).2; rw [n] at this
  --> this : ∀ (s : Bool), ⟪(EE s a a) f, f⟫ ≤ l2 ↑a ↑a * 1
  rw [ee,ET,inner_add_left]; /-> ⊢ ⟪(EE true a a) f, f⟫ + ⟪(EE false a a) f, f⟫ ≤ 2 * l2 ↑a ↑a -/ linarith [this true,this false]
def prs (g : Space→ℝ) (x : Cf) := ∑ i, ∑ j∈Iio i, g (x i)*g (x j)
lemma prs_bd {g} (h : Bd g) : Bd (prs g) := .sum _ fun i _ => .sum _ fun j _ => (h.comp (measurable_pi_apply i)).mul (h.comp (measurable_pi_apply j))
lemma tri_sum {n} (F : Fin n→Fin n→ℝ) (h : ∀ i j, F i j=F j i) : ∑ i, ∑ j, F i j=2*∑ i, ∑ j∈Iio i, F i j+∑ i, F i i := by
  have this (i j) : F i j=(if j < i then F i j else 0)+(if i<j then F j i else 0)+if i=j then F i j else 0 := by grind
  rw [sum_congr rfl fun i _ => sum_congr rfl fun j _ => this i j]; simp only [sum_add_distrib]
  rw [sum_comm (f := fun i j => if i<j then F j i else 0)]; simp only [←sum_filter,filter_gt_eq_Iio]; simp [two_mul,filter_eq]
lemma rpa (n : ⟪f,f⟫=1) {g} (G : Bd g) {ι : Type} (s : Finset ι) (a b : ι→Orb) (w α : ι→ℝ) (c η : ℝ) (e : 0<η)
    (H : ∀ i∈s, l2 (a i) (b i)=0 ∧ 0<l2 (a i) (a i) ∧ 0<w i ∧ 0≤α i ∧ α i≤1) (W : ∑ i∈s, w i≤1) :
    Lo f (fun u => c*(∫ y, g y*u y^2)-1/2*(∫ y, g y*g y*u y^2)+∑ i∈s, (l2 (a i) u*l2 (om G (b i)) u-l2 (om G (a i)) u*l2 (b i) u
      -(1+η)/2*∑ j∈s, (l2 (b i) (b j)*(l2 (a i) u*l2 (a j) u)-l2 (a i) (a j)*(l2 (b i) u*l2 (b j) u))
      -(2+η+1/η)/w i*(α i*l2 (a i) (a i)*(l2 (b i) u*l2 (b i) u)-(1-α i)*l2 (b i) (b i)*(l2 (a i) u*l2 (a i) u))))
      ((∫ x, prs g x*f.v x^2)+(c^2/2+∑ i∈s, 2*((2+η+1/η)/w i)*(1-α i)*l2 (a i) (a i)*l2 (b i) (b i))) := by
  have L {g} (G : Bd g) := Rp.loc (f := f) fun i => (f.n2.mul (G.comp (measurable_pi_apply i))).int
  --> L : ∀ {g : Space → ℝ}, Bd g → Rp f (fun u => ∫ (y : Space), g y * u y ^ 2) (∫ (x : Cf), (∑ i, g (x i)) * f.v x ^ 2)
  have R := Rp.ee f
  --> R : ∀ (a b : Orb), Rp f (fun u => l2 (↑a) u * l2 (↑b) u) (ee f a b)
  refine ⟨_,(((L G).mul _).sub ((L (G.mul G)).mul _)).add (.sum fun i _ => (((R _ _).sub (R _ _)).sub ((Rp.sum fun j _ => ((R _ _).mul _).sub ((R _ _).mul _)).mul _)).sub ((((R _ _).mul _).sub ((R _ _).mul _)).mul _)),?_⟩
  let B := ∑ i∈s, ET (a i) (b i) f
  let D := ∑ i∈s, ET (b i) (a i) f
  have h1 : ⟪GG G f,f⟫=∫ x, (∑ i, g (x i))*f.v x^2 := by simp only [WF.inn,GG_v,sq,mul_assoc]
  have h2 : ⟪GG G f,GG G f⟫=2*(∫ x, prs g x*f.v x^2)+∫ x, (∑ i, g (x i)*g (x i))*f.v x^2 := by
    rw [←integral_const_mul,←integral_add ((f.n2.mul (prs_bd G)).int.const_mul _) (f.n2.mul (.sum _ fun i _ => (G.mul G).comp (measurable_pi_apply i))).int,WF.inn]
    --> ⊢ ∫ (x : Cf), (GG G f).v x * (GG G f).v x = ∫ (a : Cf), 2 * (prs g a * f.v a ^ 2) + (∑ i, g (a i) * g (a i)) * f.v a ^ 2 ∂volume
    congr 1; ext x; have := tri_sum (fun i j => g (x i)*g (x j)) fun _ _ => mul_comm _ _
    --> x : Cf
    --> this : ∑ i, ∑ j, g (x i) * g (x j) = 2 * ∑ i, ∑ j < i, g (x i) * g (x j) + ∑ i, g (x i) * g (x i)
    --> ⊢ (GG G f).v x * (GG G f).v x = 2 * (prs g x * f.v x ^ 2) + (∑ i, g (x i) * g (x i)) * f.v x ^ 2
    rw [←sum_mul_sum] at this; simp only [GG_v,prs]; /-> this : (∑ i, g (x i)) * ∑ j, g (x j) = 2 * ∑ i, ∑ j < i, g (x i) * g (x j) + ∑ i, g (x i) * g (x i)  ⊢ (∑ i, g (x i)) * f.v x * ((∑ i, g (x i)) * f.v x) = 2 * ((∑ i, ∑ j < i, g (x i) * g (x j)) * f.v x ^ 2) + … -/ linear_combination f.v x^2*this
  have h3 : ⟪B,f⟫=⟪D,f⟫ := by simp only [B,D,sum_inner]; /-> ⊢ ∑ i ∈ s, ⟪ET (a i) (b i) f, f⟫ = ∑ i ∈ s, ⟪ET (b i) (a i) f, f⟫ -/ exact sum_congr rfl fun _ _ => ET_adj _ _ _ _
  have h4 : ⟪B,GG G f⟫-⟪D,GG G f⟫=∑ i∈s, (ee f (om G (a i)) (b i)-ee f (a i) (om G (b i))) := by simp only [B,D,sum_inner,←sum_sub_distrib,GG_c]
  have h5 : ⟪D,D⟫=⟪B,B⟫+∑ i∈s, ∑ j∈s, (l2 (b i) (b j)*ee f (a i) (a j)-l2 (a i) (a j)*ee f (b i) (b j)) := by
    simp only [B,D,sum_inner]; simp only [inner_sum,←sum_add_distrib]; /-> ⊢ ∑ x ∈ s, ∑ i ∈ s, ⟪ET (b x) (a x) f, ET (b i) (a i) f⟫ = ∑ x ∈ s, ∑ x_1 ∈ s, (⟪ET (a x) (b x) f, ET (a x_1) (b x_1) f⟫ + (l2 ↑(b x) ↑(b x_1) * ee f (a x) (a x_1) - l2 ↑(a x) ↑(a x_1) * ee f (b x) (b x_1))) -/ exact sum_congr rfl fun _ _ => sum_congr rfl fun _ _ => ET_c _ _ _ _ _
  have h6 : ‖B‖^2≤∑ i∈s, ‖ET (a i) (b i) f‖^2/w i := by
    refine (pow_le_pow_left₀ (norm_nonneg _) (norm_sum_le _ _) 2).trans ?_
    --> ⊢ (∑ i ∈ s, ‖ET (a i) (b i) f‖) ^ 2 ≤ ∑ i ∈ s, ‖ET (a i) (b i) f‖ ^ 2 / w i
    have p (i) (h : i∈s) : 0≤‖ET (a i) (b i) f‖^2/w i := div_nonneg (sq_nonneg _) (H i h).2.2.1.le
    exact (sum_sq_le_sum_mul_sum_of_sq_eq_mul s (fun i h => (H i h).2.2.1.le) p fun i h => (mul_div_cancel₀ _ (H i h).2.2.1.ne').symm).trans (mul_le_of_le_one_left (sum_nonneg p) W)
  have h7 : (2+η+1/η)/2*⟪B,B⟫≤∑ i∈s, (2+η+1/η)/w i*(α i*l2 (a i) (a i)*ee f (b i) (b i)-(1-α i)*l2 (b i) (b i)*ee f (a i) (a i))+∑ i∈s, 2*((2+η+1/η)/w i)*(1-α i)*l2 (a i) (a i)*l2 (b i) (b i) := by
    rw [real_inner_self_eq_norm_sq]; refine (mul_le_mul_of_nonneg_left h6 (by positivity)).trans ?_
    --> ⊢ (2 + η + 1 / η) / 2 * ∑ i ∈ s, ‖ET (a i) (b i) f‖ ^ 2 / w i ≤ …
    rw [mul_sum,←sum_add_distrib]; refine sum_le_sum fun i h => ?_
    --> i : ι;  h : i ∈ s  ⊢ (2 + η + 1 / η) / 2 * (‖ET (a i) (b i) f‖ ^ 2 / w i) ≤ … + …
    obtain ⟨o,p,q,r,t⟩ := H i h
    --> o : l2 ↑(a i) ↑(b i) = 0;  p : 0 < l2 ↑(a i) ↑(a i);  q : 0 < w i;  r : 0 ≤ α i;  t : α i ≤ 1
    have k (s) := add_le_add (mul_le_mul_of_nonneg_left (EE_ph s _ _ f o p).1 r) (mul_le_mul_of_nonneg_left (EE_ph s _ _ f o p).2 (sub_nonneg.2 t))
    --> k : ∀ (s : Bool), α i * ‖(EE s (a i) (b i)) f‖ ^ 2 + (1 - α i) * ‖(EE s (a i) (b i)) f‖ ^ 2 ≤ α i * (l2 ↑(a i) ↑(a i) * ⟪(EE s (b i) (b i)) f, f⟫) + (1 - α i) * (l2 ↑(b i) ↑(b i) * (l2 ↑(a i) ↑(a i) * ⟪f, f⟫ - ⟪(EE s (a i) (a i)) f, f⟫))
    have m (x y : WF) : ‖x+y‖^2/2≤‖x‖^2+‖y‖^2 := by linarith [norm_add_sq_real x y,norm_sub_sq_real x y,sq_nonneg ‖x-y‖]
    simp only [n] at k; simp only [ee,ET,inner_add_left]
    --> k : ∀ (s : Bool), … ≤ … + (1 - α i) * (l2 ↑(b i) ↑(b i) * (l2 ↑(a i) ↑(a i) * 1 - ⟪(EE s (a i) (a i)) f, f⟫))
    --> ⊢ (2 + η + 1 / η) / 2 * (‖(EE true (a i) (b i)) f + (EE false (a i) (b i)) f‖ ^ 2 / w i) ≤ (2 + η + 1 / η) / w i * (α i * l2 ↑(a i) ↑(a i) * (⟪(EE true (b i) (b i)) f, f⟫ + ⟪(EE false (b i) (b i)) f, f⟫) - (1 - α i) * l2 ↑(b i) ↑(b i) * (⟪(EE true (a i) (a i)) f, f⟫ + ⟪(EE false (a i) (a i)) f, f⟫)) + …
    linear_combination (2+η+1/η)/w i*(k true+k false+m (EE true (a i) (b i) f) (EE false (a i) (b i) f))
  clear_value B D
  have h8 := real_inner_self_nonneg (x := B-D+(GG G f-c•f))
  --> h8 : 0 ≤ ⟪B - D + (GG G f - c • f), B - D + (GG G f - c • f)⟫  ⊢ (long)
  have h9 := div_nonneg (real_inner_self_nonneg (x := B+η•D)) e.le
  --> h9 : 0 ≤ ⟪B + η • D, B + η • D⟫ / η  ⊢ (long)
  rw [real_inner_add_add_self] at h8 h9
  --> h8 : 0 ≤ ⟪B - D, B - D⟫ + 2 * ⟪B - D, GG G f - c • f⟫ + ⟪GG G f - c • f, GG G f - c • f⟫
  --> h9 : 0 ≤ (⟪B, B⟫ + 2 * ⟪B, η • D⟫ + ⟪η • D, η • D⟫) / η  ⊢ (long)
  rw [real_inner_sub_sub_self,real_inner_sub_sub_self] at h8
  --> h8 : 0 ≤ ⟪B, B⟫ - 2 * ⟪B, D⟫ + ⟪D, D⟫ + 2 * ⟪B - D, GG G f - c • f⟫ + (⟪GG G f, GG G f⟫ - 2 * ⟪GG G f, c • f⟫ + ⟪c • f, c • f⟫)
  --> ⊢ (long)
  simp only [inner_sub_left,inner_sub_right,real_inner_smul_left,real_inner_smul_right,n,h3,h1] at h8 h9
  --> h8 : 0 ≤ ⟪B, B⟫ - 2 * ⟪B, D⟫ + ⟪D, D⟫ + 2 * (⟪B, GG G f⟫ - ⟪D, GG G f⟫ - (c * ⟪D, f⟫ - c * ⟪D, f⟫)) + (⟪GG G f, GG G f⟫ - 2 * (c * ∫ (x : Cf), (∑ i, g (x i)) * f.v x ^ 2) + c * (c * 1))
  --> h9 : 0 ≤ (⟪B, B⟫ + 2 * (η * ⟪B, D⟫) + η * (η * ⟪D, D⟫)) / η  ⊢ (long)
  have h9 : 0≤1/η*⟪B,B⟫+2*⟪B,D⟫+η*⟪D,D⟫ := h9.trans_eq (by field_simp)
  rw [h5] at h8 h9
  --> h8 : 0 ≤ ⟪B, B⟫ - 2 * ⟪B, D⟫ + (⟪B, B⟫ + ∑ i ∈ s, ∑ j ∈ s, (l2 ↑(b i) ↑(b j) * ee f (a i) (a j) - l2 ↑(a i) ↑(a j) * ee f (b i) (b j))) + … + …
  --> h9 : 0 ≤ 1 / η * ⟪B, B⟫ + 2 * ⟪B, D⟫ + η * (⟪B, B⟫ + ∑ i ∈ s, ∑ j ∈ s, (l2 ↑(b i) ↑(b j) * ee f (a i) (a j) - l2 ↑(a i) ↑(a j) * ee f (b i) (b j)))
  --> ⊢ (long)
  rw [sum_sub_distrib] at h4; rw [sum_sub_distrib,sum_sub_distrib,sum_sub_distrib,←mul_sum]
  --> h4 : ⟪B, GG G f⟫ - ⟪D, GG G f⟫ = ∑ x ∈ s, ee f (om G (a x)) (b x) - ∑ x ∈ s, ee f (a x) (om G (b x))
  --> ⊢ (long)
  linarith
end
lemma cou_split : ∃ k : Space→ℝ, Integrable k ∧ Measurable k ∧ (∀ y, 0≤k y) ∧ ∀ y, 1/‖y‖≤1+k y := …  -- left out, as it's proved elsewhere
lemma cou1 {F : Space→ℝ} (b : Bd F) (h : Integrable F) (c) : Integrable fun y => 1/‖y-c‖*F y := by
  obtain ⟨k,i,m,p,l⟩ := cou_split
  --> k : Space → ℝ;  i : Integrable k volume;  m : Measurable k;  p : ∀ (y : Space), 0 ≤ k y
  --> l : ∀ (y : Space), 1 / ‖y‖ ≤ 1 + k y
  have := b.m
  --> this : Measurable F
  refine (h.norm.add (b.int (i.comp_sub_right c)).norm).mono' (Measurable.aestronglyMeasurable (by fun_prop)) (.of_forall fun y => ?_)
  --> y : Space  ⊢ ‖1 / ‖y - c‖ * F y‖ ≤ ((fun a => ‖F a‖) + fun a => ‖k (a - c) * F a‖) y
  have := l (y-c); simp [abs_of_nonneg (p _)] at this ⊢; /-> this : ‖y - c‖⁻¹ ≤ 1 + k (y - c)  ⊢ ‖y - c‖⁻¹ * |F y| ≤ |F y| + k (y - c) * |F y| -/ nlinarith [abs_nonneg (F y)]
lemma cou2 {T : Type} [MeasurableSpace T] {μ : Measure T} [SFinite μ] {F : Space×T→ℝ} (h : Integrable F (volume.prod μ)) {G : T→ℝ} (g : Integrable G μ) (b : ∀ p, |F p|≤G p.2) {c : T→Space} (mc : Measurable c) :
    Integrable (fun p => 1/‖p.1-c p.2‖*F p) (volume.prod μ) := by
  obtain ⟨k,i,m,p,l⟩ := cou_split
  --> k : Space → ℝ;  i : Integrable k volume;  m : Measurable k;  p : ∀ (y : Space), 0 ≤ k y
  --> l : ∀ (y : Space), 1 / ‖y‖ ≤ 1 + k y
  have : Integrable (fun p:Space×T => k (p.1-c p.2)*G p.2) (volume.prod μ) := by
    refine (integrable_prod_iff' ((Measurable.aestronglyMeasurable (by fun_prop)).fun_mul g.1.comp_snd)).2 ⟨.of_forall fun z => (i.comp_sub_right (c z)).mul_const (G z),?_⟩
    --> ⊢ Integrable (fun y => ∫ (x : Space), ‖k ((x, y).1 - c (x, y).2) * G (x, y).2‖) μ
    simp only [norm_mul,integral_mul_const,integral_sub_right_eq_self fun y => ‖k y‖]; /-> ⊢ Integrable (fun y => (∫ (x : Space), ‖k x‖ ∂volume) * ‖G y‖) μ -/ exact g.norm.const_mul _
  refine (h.norm.add this).mono' ((Measurable.aestronglyMeasurable (by fun_prop)).fun_mul h.1) (.of_forall fun y => ?_)
  --> y : Space × T  ⊢ ‖1 / ‖y.1 - c y.2‖ * F y‖ ≤ ((fun a => ‖F a‖) + fun p => k (p.1 - c p.2) * G p.2) y
  have := l (y.1-c y.2); simp at this ⊢; /-> this : ‖y.1 - c y.2‖⁻¹ ≤ 1 + k (y.1 - c y.2)  ⊢ ‖y.1 - c y.2‖⁻¹ * |F y| ≤ |F y| + k (y.1 - c y.2) * G y.2 -/ nlinarith [abs_nonneg (F y),b y,p (y.1-c y.2)]
lemma couN {F : Cf→ℝ} (h : Nice F) (i) {c : Cf→Space} {d : Cz→Space} (m : Measurable d) (k : ∀ z y, c (ins i z y)=d z) : Integrable fun x => 1/‖x i-c x‖*F x := by
  obtain ⟨e,p,q⟩ := ins_mp i
  --> e : Space × Cz ≃ᵐ Cf;  p : MeasurePreserving (⇑e) (volume.prod volume) volume
  --> q : ∀ (p : Space × Cz), e p = ins i p.2 p.1
  obtain ⟨R,r,s⟩ := cs_iff.1 h.s; obtain ⟨C,b⟩ := h.b.b
  --> R : ℝ;  r : 0 ≤ R;  s : ∀ (x : Cf), F x ≠ 0 → ‖x‖ ≤ R;  C : ℝ;  b : ∀ (x : Cf), |F x| ≤ C
  have := (p.integrable_comp_emb e.measurableEmbedding).2 h.int
  --> this : Integrable (F ∘ ⇑e) (volume.prod volume)
  rw [←p.integrable_comp_emb e.measurableEmbedding]; simp only [Function.comp_def,q,k,ins_i] at this ⊢
  --> this : Integrable (fun x => F (ins i x.2 x.1)) (volume.prod volume)
  --> ⊢ Integrable (fun x => 1 / ‖x.1 - d x.2‖ * F (ins i x.2 x.1)) (volume.prod volume)
  refine cou2 this (G := (Metric.closedBall 0 R).indicator fun _ => C) ((integrable_indicator_iff measurableSet_closedBall).2 (integrableOn_const measure_closedBall_lt_top.ne)) (fun p => ?_) m
  --> p : Space × Cz  ⊢ |F (ins i p.2 p.1)| ≤ (Metric.closedBall 0 R).indicator (fun x => C) p.2
  by_cases z : ‖p.2‖≤R <;> simp [z,b]
  --> z : ¬‖p.2‖ ≤ R  ⊢ F (ins i p.2 p.1) = 0
  contrapose! z; /-> z : F (ins i p.2 p.1) ≠ 0  ⊢ ‖p.2‖ ≤ R -/ exact (pi_norm_le_iff_of_nonneg r).2 fun j => by simpa [ins] using (norm_le_pi_norm _ (i.succAbove j)).trans (s _ z)
def Vn (nu : List (ℝ×Space)) (y : Space) := (nu.map fun n => n.1/‖y-n.2‖).sum
def Vee (x : Cf) := ∑ i, ∑ j∈Iio i, 1/‖x i-x j‖
lemma Vn_int {T : Type} [MeasurableSpace T] {μ : Measure T} {p : T→Space} {F : T→ℝ} (h : ∀ c, Integrable (fun x => 1/‖p x-c‖*F x) μ) (nu) : Integrable (fun x => Vn nu (p x)*F x) μ := by
  induction nu with
  --> ⊢ Integrable (fun x => Vn [] (p x) * F x) μ
  | nil => simp [Vn]
  --> a : ℝ × Space;  l : List (ℝ × Space);  k : Integrable (fun x => Vn l (p x) * F x) μ
  --> ⊢ Integrable (fun x => Vn (a :: l) (p x) * F x) μ
  | cons a l k => exact (((h a.2).const_mul a.1).add k).congr (.of_forall fun x => by simp [Vn]; /-> x : T  ⊢ a.1 * (‖p x - a.2‖⁻¹ * F x) + (List.map (fun n => n.1 / ‖p x - n.2‖) l).sum * F x = (a.1 / ‖p x - a.2‖ + (List.map (fun n => n.1 / ‖p x - n.2‖) l).sum) * F x -/ ring)
def ev (k : Fin 3) : Space := EuclideanSpace.single k 1
def kin (u : Space→ℝ) (y) := ∑ k, fderiv ℝ u y (ev k)^2/2
lemma ins_eq (i z y) : ins i z y=ins i z 0+Pi.single i y := by
  rw [←ins_u i z 0 y]; funext j; by_cases h : j=i
  --> j : Fin 21;  h : j = i  ⊢ Function.update (ins i z 0) i y j = (ins i z 0 + Pi.single i y) j
  · simp [h]
  --> j : Fin 21;  h : ¬j = i  ⊢ Function.update (ins i z 0) i y j = (ins i z 0 + Pi.single i y) j
  · simp [h,-ins_u]
lemma ins_d (i z y) : HasFDerivAt (ins i z) (ContinuousLinearMap.single ℝ (fun _ => Space) i) y := by
  rw [funext (ins_eq i z)]; /-> ⊢ HasFDerivAt (fun x => ins i z 0 + Pi.single i x) (ContinuousLinearMap.single ℝ (fun x => Space) i) y -/ exact (ContinuousLinearMap.single ℝ (fun _:Fin 21 => Space) i).hasFDerivAt.const_add _
lemma ne_ae : ∀ᵐ x:Cf, ∀ i j, i≠j → x i≠x j := by
  simp only [ae_all_iff]; intro i j h
  --> i j : Fin 21;  h : i ≠ j  ⊢ ∀ᵐ (a : Cf), a i ≠ a j
  have := Measure.addHaar_submodule (volume : Measure Cf) (LinearMap.eqLocus (LinearMap.proj i) (LinearMap.proj j : Cf→ₗ[ℝ]Space)) fun e => by
    --> e : (LinearMap.proj i).eqLocus (LinearMap.proj j) = ⊤  ⊢ False
    have := Submodule.eq_top_iff'.1 e (Pi.single i (ev 0)); /-> this : Pi.single i (ev 0) ∈ (LinearMap.proj i).eqLocus (LinearMap.proj j) -/ simp [h.symm,ev] at this
  --> this : volume ↑((LinearMap.proj i).eqLocus (LinearMap.proj j)) = 0
  exact measure_eq_zero_iff_ae_notMem.1 this
lemma many (nu) {w : Cf→ℝ} (bw : Bd w) (hw : ∀ x:Cf, (∀ i j, i≠j → x i≠x j) → w x≤Vee x) {q : (Space→ℝ)→ℝ} {C μ : ℝ}
    (H : ∀ f:WF, ⟪f,f⟫=1 → Lo f q ((∫ x, w x*f.v x^2)+C))
    (O : ∀ u, ContDiff ℝ 1 u → HasCompactSupport u → 0≤(∫ y, kin u y)-(∫ y, Vn nu y*u y^2)-μ*(∫ y, u y^2)+q u)
    (ψ) (S : (molecule 21 11 nu).IsState ψ) : 21*μ-C+nuclearRepulsion nu≤(molecule 21 11 nu).energy ψ := by
  obtain ⟨d,s,p,n⟩ := S
  --> d : ContDiff ℝ (↑⊤) ψ;  s : HasCompactSupport ψ;  p : (molecule 21 11 nu).Allowed ψ
  --> n : ∫ (x : Fin 21 → Space), ψ x ^ 2 = 1
  obtain ⟨f,rfl⟩ : ∃ f:WF, f.v=ψ := ⟨⟨ψ,.cont d.continuous s,p⟩,rfl⟩
  --> ⊢ 21 * μ - C + nuclearRepulsion nu ≤ (molecule 21 11 nu).energy f.v
  have d : ContDiff ℝ 1 f.v := d.of_le (by simp)
  have iK (i) : Integrable fun x => ∑ k, fderiv ℝ f.v x (Pi.single i (ev k))^2/2 := integrable_finset_sum _ fun k _ =>
    Continuous.integrable_of_hasCompactSupport (by have := d.continuous_fderiv one_ne_zero; fun_prop) ((s.fderiv_apply ℝ _).comp_left (g := fun t:ℝ => t^2/2) (by simp))
  have eK (i z y) : kin (fun y => f.v (ins i z y)) y=∑ k, fderiv ℝ f.v (ins i z y) (Pi.single i (ev k))^2/2 := by
    have : fderiv ℝ (fun y => f.v (ins i z y)) y=_ := ((d.differentiable one_ne_zero _).hasFDerivAt.comp y (ins_d i z y)).fderiv
    --> this : fderiv ℝ (fun y => f.v (ins i z y)) y = fderiv ℝ f.v (ins i z y) ∘SL ContinuousLinearMap.single ℝ (fun x => Space) i
    rw [kin,this]; /-> ⊢ ∑ k, (fderiv ℝ f.v (ins i z y) ∘SL ContinuousLinearMap.single ℝ (fun x => Space) i) (ev k) ^ 2 / 2 = … -/ rfl
  have K : Rp f (fun u => ∫ y, kin u y) (∫ x, ∑ i, ∑ k, fderiv ℝ f.v x (Pi.single i (ev k))^2/2) := by
    constructor <;> simp only [eK]
    --> ⊢ ∀ (i : Fin 21), Integrable (fun z => ∫ (y : Space), ∑ k, (fderiv ℝ f.v (ins i z y)) (Pi.single i (ev k)) ^ 2 / 2) volume
    · exact fun i => (fub i (iK i)).1
    --> ⊢ ∫ (x : Cf), … = ∑ x, ∫ (z : Cz) (y : Space), ∑ k, (fderiv ℝ f.v (ins x z y)) (Pi.single x (ev k)) ^ 2 / 2
    · rw [integral_finset_sum _ fun i _ => iK i]; /-> ⊢ ∑ i, ∫ (a : Cf), ∑ k, (fderiv ℝ f.v a) (Pi.single i (ev k)) ^ 2 / 2 = … -/ exact sum_congr rfl fun i _ => (fub i (iK i)).2
  have iV (i) := Vn_int (fun c => couN f.n2 i (c := fun _ => c) measurable_const fun _ _ => rfl) nu
  --> iV : ∀ (i : Fin 21), Integrable (fun x => Vn nu (x i) * f.v x ^ 2) volume
  have iE : Integrable fun x => Vee x*f.v x^2 := by
    simp only [Vee,sum_mul]; refine integrable_finset_sum _ fun i _ => integrable_finset_sum _ fun j h => ?_
    --> i : Fin 21;  x✝ : i ∈ univ;  j : Fin 21;  h : j ∈ Iio i
    --> ⊢ Integrable (fun x => 1 / ‖x i - x j‖ * f.v x ^ 2) volume
    obtain ⟨k,rfl⟩ := Fin.exists_succAbove_eq (mem_Iio.1 h).ne
    --> k : Fin 20;  h : i.succAbove k ∈ Iio i
    --> ⊢ Integrable (fun x => 1 / ‖x i - x (i.succAbove k)‖ * f.v x ^ 2) volume
    exact couN f.n2 i (measurable_pi_apply k) (by simp [ins])
  have N := Rp.loc (f := f) (g := fun _ => 1) fun _ => f.n2.int.const_mul _
  --> N : Rp f (fun u => ∫ (y : Space), 1 * u y ^ 2) (∫ (x : Cf), (∑ i, 1) * f.v x ^ 2)
  simp [integral_const_mul,n] at N
  --> N : Rp f (fun u => ∫ (y : Space), u y ^ 2) 21
  obtain ⟨v,R,hv⟩ := H f (by simpa only [WF.inn,sq] using n)
  --> v : ℝ;  R : Rp f q v;  hv : v ≤ (∫ (x : Cf), w x * f.v x ^ 2) + C
  have P := (((K.sub (.loc iV)).sub (N.mul μ)).add R).e.ge.trans' (sum_nonneg fun i _ => integral_nonneg fun z => O _
    (d.comp (contDiff_one_iff_hasFDerivAt.2 ⟨_,continuous_const,ins_d i z⟩)) (by
      --> i : Fin 21;  x✝ : i ∈ univ;  z : Cz  ⊢ HasCompactSupport fun y => f.v (ins i z y)
      obtain ⟨R,r,h⟩ := cs_iff.1 s; /-> R : ℝ;  r : 0 ≤ R;  h : ∀ (x : Fin 21 → Space), f.v x ≠ 0 → ‖x‖ ≤ R -/ exact cs_iff.2 ⟨R,r,fun y k => by simpa using (norm_le_pi_norm _ i).trans (h _ k)⟩))
  --> P : 0 ≤ ((∫ (x : Cf), ∑ i, ∑ k, (fderiv ℝ f.v x) (Pi.single i (ev k)) ^ 2 / 2) - ∫ (x : Cf), (∑ i, Vn nu (x i)) * f.v x ^ 2) - μ * 21 + v
  have Q := integral_mono_ae (f.n2.mul bw).int iE (ne_ae.mono fun x h => mul_le_mul_of_nonneg_right (hw x h) (sq_nonneg _))
  --> Q : ∫ (x : Cf), w x * f.v x ^ 2 ∂volume ≤ ∫ (x : Cf), Vee x * f.v x ^ 2 ∂volume
  have i1 := integrable_finset_sum univ fun i _ => iK i
  --> i1 : Integrable (fun a => ∑ i, ∑ k, (fderiv ℝ f.v a) (Pi.single i (ev k)) ^ 2 / 2) volume
  have i2 := integrable_finset_sum univ fun i _ => iV i
  --> i2 : Integrable (fun a => ∑ i, Vn nu (a i) * f.v a ^ 2) volume
  simp only [←sum_mul] at i2
  --> i2 : Integrable (fun a => (∑ i, Vn nu (a i)) * f.v a ^ 2) volume
  have := integral_add' ((i1.sub i2).add iE) (f.n2.int.const_mul (nuclearRepulsion nu))
  --> this : ∫ (a : Cf), ((((fun a => ∑ i, ∑ k, (fderiv ℝ f.v a) (Pi.single i (ev k)) ^ 2 / 2) - fun a => (∑ i, Vn nu (a i)) * f.v a ^ 2) + fun x => Vee x * f.v x ^ 2) + fun x => nuclearRepulsion nu * f.v x ^ 2) a = (∫ (a : Cf), (((fun a => ∑ i, ∑ k, (fderiv ℝ f.v a) (Pi.single i (ev k)) ^ 2 / 2) - fun a => (∑ i, Vn nu (a i)) * f.v a ^ 2) + fun x => Vee x * f.v x ^ 2) a) + ∫ (a : Cf), nuclearRepulsion nu * f.v a ^ 2
  rw [integral_add' (i1.sub i2) iE,integral_sub' i1 i2,integral_const_mul,n] at this
  --> this : … = (((∫ (a : Cf), …) - ∫ (a : Cf), (∑ i, Vn nu (a i)) * f.v a ^ 2) + ∫ (a : Cf), Vee a * f.v a ^ 2) + nuclearRepulsion nu * 1
  rw [show (molecule 21 11 nu).energy f.v=_ from Eq.trans (integral_congr_ae (.of_forall fun x => by
    --> x : Fin 21 → Space
    --> ⊢ (fun x => kinetic (molecule 21 11 nu).mass f.v x + (molecule 21 11 nu).potential x * f.v x ^ 2) x = ((((fun a => ∑ i, ∑ k, (fderiv ℝ f.v a) (Pi.single i (ev k)) ^ 2 / 2) - fun a => (∑ i, Vn nu (a i)) * f.v a ^ 2) + fun x => Vee x * f.v x ^ 2) + fun x => nuclearRepulsion nu * f.v x ^ 2) x
    simp only [molecule,kinetic,coulomb,Vee,Vn,ev,mul_one,sum_sub_distrib,Pi.add_apply,Pi.sub_apply]; ring)) this]
  --> ⊢ 21 * μ - C + nuclearRepulsion nu ≤ (((∫ (a : Cf), ∑ i, ∑ k, (fderiv ℝ f.v a) (Pi.single i (ev k)) ^ 2 / 2) - ∫ (a : Cf), (∑ i, Vn nu (a i)) * f.v a ^ 2) + ∫ (a : Cf), Vee a * f.v a ^ 2) + nuclearRepulsion nu * 1
  linarith
end
noncomputable section
open MeasureTheory Finset
section
variable {T : Type} [MeasureSpace T] {f g : T→ℝ} {v w : ℝ}
structure HI (f : T→ℝ) (v:ℝ) : Prop where
  int : Integrable f
  eq : ∫ x, f x=v
lemma HI.add (a : HI f v) (b : HI g w) : HI (fun x => f x+g x) (v+w) := ⟨a.1.add b.1,by rw [integral_add a.1 b.1,a.2,b.2]⟩
lemma HI.sub (a : HI f v) (b : HI g w) : HI (fun x => f x-g x) (v-w) := ⟨a.1.sub b.1,by rw [integral_sub a.1 b.1,a.2,b.2]⟩
lemma HI.mul (a : HI f v) (c) : HI (fun x => c*f x) (c*v) := ⟨a.1.const_mul c,by rw [integral_const_mul,a.2]⟩
lemma HI.sum {ι : Type} (s : Finset ι) {f : ι→T→ℝ} {v : ι→ℝ} (a : ∀ i∈s, HI (f i) (v i)) : HI (fun x => ∑ i∈s, f i x) (∑ i∈s, v i) := …  -- left out, as it's much like another proof
lemma HI.cg (a : HI f v) (h : ∀ x, g x=f x) (k : w=v) : HI g w := by rwa [funext h,k]
end
lemma HI.prod {n} {f : Fin n→Space→ℝ} {v : Fin n→ℝ} (h : ∀ i, HI (f i) (v i)) : HI (fun x:Fin n→Space => ∏ i, f i (x i)) (∏ i, v i) := …  -- left out, as it's much like another proof
lemma HI.one {n} {f : Fin n→Space→ℝ} {v : Fin n→ℝ} (h : ∀ i, HI (f i) (v i)) (i) {g w} (k : HI g w) : HI (fun x:Fin n→Space => g (x i)*∏ j∈univ.erase i, f j (x j)) (w*∏ j∈univ.erase i, v j) := by
  refine (HI.prod (f := fun j => if j=i then g else f j) (v := fun j => if j=i then w else v j) fun j => by split_ifs; exacts [k,h j]).cg (fun x => ?_) ?_ <;>
  · rw [←mul_prod_erase _ _ (mem_univ i),if_pos rfl]; congr 1; exact prod_congr rfl fun j h => by rw [if_neg (ne_of_mem_erase h)]
lemma HI.two {f : Fin 21→Space→ℝ} {v : Fin 21→ℝ} (h : ∀ i, HI (f i) (v i)) {i j} (ne : j≠i) (b : Bd (f i)) {w} (k : HI (fun z => (∫ y, 1/‖y-z‖*f i y)*f j z) w) :
    HI (fun x:Cf => 1/‖x i-x j‖*∏ k, f k (x k)) (w*∏ k∈(univ.erase i).erase j, v k) := by
  obtain ⟨j,rfl⟩ := Fin.exists_succAbove_eq ne
  --> j : Fin 20;  ne : i.succAbove j ≠ i
  --> k : HI (fun z => (∫ (y : Space), 1 / ‖y - z‖ * f i y) * f (i.succAbove j) z) w
  --> ⊢ HI (fun x => 1 / ‖x i - x (i.succAbove j)‖ * ∏ k, f k (x k)) (w * ∏ k ∈ (univ.erase i).erase (i.succAbove j), v k)
  have E (z y) : 1/‖ins i z y i-ins i z y (i.succAbove j)‖*∏ k, f k (ins i z y k)=1/‖y-z j‖*(f i y*∏ k, f (i.succAbove k) (z k)) := by
    rw [Fin.prod_univ_succAbove _ i]; /-> ⊢ … * (f i (ins i z y i) * ∏ i_1, f (i.succAbove i_1) (ins i z y (i.succAbove i_1))) = … -/ simp [ins]
  have I : Integrable fun x:Cf => 1/‖x i-x (i.succAbove j)‖*∏ k, f k (x k) := by
    obtain ⟨e,p,q⟩ := ins_mp i; obtain ⟨C,b⟩ := b.b
    --> e : Space × Cz ≃ᵐ Cf;  p : MeasurePreserving (⇑e) (volume.prod volume) volume
    --> q : ∀ (p : Space × Cz), e p = ins i p.2 p.1;  C : ℝ;  b : ∀ (x : Space), |f i x| ≤ C
    rw [←p.integrable_comp_emb e.measurableEmbedding]; simp only [Function.comp_def,q,E]
    --> ⊢ Integrable (fun x => 1 / ‖x.1 - x.2 j‖ * (f i x.1 * ∏ k, f (i.succAbove k) (x.2 k))) (volume.prod volume)
    have := (HI.prod (f := fun k => f (i.succAbove k)) fun k => h (i.succAbove k)).1
    --> this : Integrable (fun x => ∏ i_1, f (i.succAbove i_1) (x i_1)) volume
    have K {G : Cz→ℝ} (g : Integrable G) := cou2 ((h i).1.mul_prod g) (g.abs.const_mul C) (fun p => by rw [abs_mul]; gcongr; exact b _) (measurable_pi_apply j)
    --> K : ∀ {G : Cz → ℝ}, Integrable G volume → Integrable (fun p => 1 / ‖p.1 - p.2 j‖ * (f i p.1 * G p.2)) (volume.prod volume)
    have := K this
    --> this : Integrable (fun p => 1 / ‖p.1 - p.2 j‖ * (f i p.1 * ∏ i_1, f (i.succAbove i_1) (p.2 i_1))) (volume.prod volume)
    exact this
  refine ⟨I,(fub i I).2.trans ((HI.one (fun k => h (i.succAbove k)) j k).cg (fun z => ?_) ?_).2⟩
  --> z : Fin 20 → Space
  --> ⊢ ∫ (y : Space), 1 / ‖ins i z y i - ins i z y (i.succAbove j)‖ * ∏ k, f k (ins i z y k) = (∫ (y : Space), 1 / ‖y - z j‖ * f i y) * f (i.succAbove j) (z j) * ∏ j ∈ univ.erase j, f (i.succAbove j) (z j)
  · simp only [E,←mul_assoc,integral_mul_const]; /-> ⊢ (∫ (a : Space), 1 / ‖a - z j‖ * f i a) * ∏ k, f (i.succAbove k) (z k) = … * ∏ k ∈ univ.erase j, f (i.succAbove k) (z k) -/ rw [←mul_prod_erase _ _ (mem_univ j),mul_assoc]
  --> ⊢ w * ∏ k ∈ (univ.erase i).erase (i.succAbove j), v k = w * ∏ j ∈ univ.erase j, v (i.succAbove j)
  · rw [←prod_image (Fin.succAbove_right_injective (p := i)).injOn,image_erase Fin.succAbove_right_injective,Fin.image_succAbove_univ,compl_singleton]
abbrev Pm (n) := Equiv.Perm (Fin n)
section
variable {n : ℕ}
def eps (σ : Pm n) : ℝ := if ∀ k, (σ k).val/11=k.val/11 then ((Equiv.Perm.sign σ:ℤ):ℝ) else 0
lemma eps_s {σ : Pm n} (h : eps σ≠0) : ∀ k, (σ k).val/11=k.val/11 := by by_contra k; /-> k : ¬∀ (k : Fin n), ↑(σ k) / 11 = ↑k / 11  ⊢ False -/ exact h (if_neg k)
lemma eps_sw (σ : Pm n) {i j : Fin n} (h : i≠j) (k : i.val/11=j.val/11) : eps (σ*Equiv.swap i j)= -eps σ := by
  have : (∀ k, ((σ*Equiv.swap i j) k).val/11=k.val/11) ↔ ∀ k, (σ k).val/11=k.val/11 := by
    simp only [Equiv.Perm.mul_apply,Equiv.swap_apply_def]; /-> ⊢ (∀ (k : Fin n), ↑(σ (if k = i then j else if k = j then i else k)) / 11 = ↑k / 11) ↔ … -/ constructor <;> intro a l <;> have := a i <;> have := a j <;> have := a l <;> grind
  simp only [eps,this]; /-> ⊢ (if ∀ (k : Fin n), ↑(σ k) / 11 = ↑k / 11 then ↑↑(Equiv.Perm.sign (σ * Equiv.swap i j)) else 0) = -if ∀ (k : Fin n), ↑(σ k) / 11 = ↑k / 11 then ↑↑(Equiv.Perm.sign σ) else 0 -/ split_ifs <;> simp [h]
def NN (n) := ∑ σ : Pm n, eps σ^2
lemma NN_pos : 0<NN n := sum_pos' (fun _ _ => sq_nonneg _) ⟨1,mem_univ _,by simp [eps]⟩
def dS (F : Pm n→Pm n→ℝ) := ∑ σ, ∑ τ, eps σ*eps τ*F σ τ
def sD (F : Pm n→ℝ) := ∑ σ, eps σ*F σ
lemma sD_HI {F : Pm n→Cf→ℝ} {w : Cf→ℝ} {v : Pm n→Pm n→ℝ} (h : ∀ σ τ, HI (fun x => w x*(F σ x*F τ x)) (v σ τ)) : HI (fun x => w x*sD (F · x)^2) (dS v) :=
  (HI.sum univ fun σ _ => .sum univ fun τ _ => (h σ τ).mul (eps σ*eps τ)).cg (fun x => by
    --> ⊢ w x * (sD fun x_1 => F x_1 x) ^ 2 = ∑ i, ∑ i_1, eps i * eps i_1 * (w x * (F i x * F i_1 x))
    rw [sD,sq,sum_mul_sum]; simp only [mul_sum]; exact sum_congr rfl fun _ _ => sum_congr rfl fun _ _ => by ring) rfl
lemma sD_HI1 {F : Pm n→Cf→ℝ} {v : Pm n→Pm n→ℝ} (h : ∀ σ τ, HI (fun x => F σ x*F τ x) (v σ τ)) : HI (fun x => sD (F · x)^2) (dS v) := by
  simpa using sD_HI (w := fun _ => 1) (F := F) (v := v) (by simpa using h)
variable {S : Fin n→Fin n→ℝ} (o : ∀ i j : Fin n, i.val/11=j.val/11 → S i j=if i=j then 1 else 0)
include o
lemma dS_z {σ τ : Pm n} {s : Finset (Fin n)} {c} (h : eps σ*eps τ*(c*∏ k∈s, S (σ k) (τ k))≠0) : ∀ k∈s, σ k=τ k := by
  simp only [mul_ne_zero_iff,prod_ne_zero_iff] at h; intro k m
  --> h : (eps σ ≠ 0 ∧ eps τ ≠ 0) ∧ c ≠ 0 ∧ ∀ a ∈ s, S (σ a) (τ a) ≠ 0;  k : Fin n;  m : k ∈ s
  simpa [o _ _ ((eps_s h.1.1 k).trans (eps_s h.1.2 k).symm)] using h.2.2 k m
lemma dS_1 (M : Fin n→Fin n→ℝ) (i) : dS (fun σ τ => M (σ i) (τ i)*∏ k∈univ.erase i, S (σ k) (τ k))=∑ σ : Pm n, eps σ^2*M (σ i) (σ i) := by
  refine sum_congr rfl fun σ _ => ?_
  --> σ : Pm n;  x✝ : σ ∈ univ  ⊢ ∑ τ, eps σ * eps τ * (fun σ τ => …) σ τ = eps σ ^ 2 * M (σ i) (σ i)
  rw [Fintype.sum_eq_single σ]; /-> ⊢ eps σ * eps σ * (fun σ τ => M (σ i) (τ i) * ∏ k ∈ univ.erase i, S (σ k) (τ k)) σ σ = eps σ ^ 2 * M (σ i) (σ i) -/ simp [o,sq]
  --> ⊢ ∀ (x : Pm n), x ≠ σ → eps σ * eps x * (fun σ τ => M (σ i) (τ i) * ∏ k ∈ univ.erase i, S (σ k) (τ k)) σ x = 0
  intro τ h; contrapose! h; have := dS_z o h; refine Equiv.ext fun k => ?_
  --> τ : Pm n;  h : eps σ * eps τ * (M (σ i) (τ i) * ∏ k ∈ univ.erase i, S (σ k) (τ k)) ≠ 0
  --> this : ∀ k ∈ univ.erase i, σ k = τ k;  k : Fin n  ⊢ τ k = σ k
  obtain ⟨l,hl⟩ := σ.surjective (τ k); have := this l; have := τ.injective; /-> l : Fin n;  hl : σ l = τ k;  this✝ : l ∈ univ.erase i → σ l = τ l;  this : Function.Injective ⇑τ -/ grind
lemma dS_2 (M : Fin n→Fin n→Fin n→Fin n→ℝ) {i j} (ne : i≠j) : dS (fun σ τ => M (σ i) (τ i) (σ j) (τ j)*∏ k∈(univ.erase i).erase j, S (σ k) (τ k))=
    ∑ σ : Pm n, eps σ^2*(M (σ i) (σ i) (σ j) (σ j)-if (σ i).val/11=(σ j).val/11 then M (σ i) (σ j) (σ j) (σ i) else 0) := by
  refine sum_congr rfl fun σ _ => ?_
  --> σ : Pm n;  x✝ : σ ∈ univ  ⊢ ∑ τ, eps σ * eps τ * (fun σ τ => …) σ τ = …
  rw [Fintype.sum_eq_add σ (σ*Equiv.swap i j) (by simpa using ne)]
  --> ⊢ eps σ * eps σ * … σ σ + eps σ * eps (σ * Equiv.swap i j) * (fun σ τ => M (σ i) (τ i) (σ j) (τ j) * ∏ k ∈ (univ.erase i).erase j, S (σ k) (τ k)) σ (σ * Equiv.swap i j) = …
  · by_cases z : eps σ=0; /-> z : eps σ = 0 -/ simp [z]
    --> z : ¬eps σ = 0
    have : ∏ k∈(univ.erase i).erase j, S (σ k) ((σ*Equiv.swap i j) k)=1 := prod_eq_one fun k h => by simp at h; /-> k : Fin n;  h : ¬k = j ∧ ¬k = i  ⊢ S (σ k) ((σ * Equiv.swap i j) k) = 1 -/ simp [Equiv.swap_apply_def,h,o]
    simp only [this,eps_s z]; split_ifs with e
    --> e : ↑i / 11 = ↑j / 11
    --> ⊢ eps σ * eps σ * (M (σ i) (σ i) (σ j) (σ j) * ∏ k ∈ (univ.erase i).erase j, S (σ k) (σ k)) + eps σ * eps (σ * Equiv.swap i j) * (M (σ i) ((σ * Equiv.swap i j) i) (σ j) ((σ * Equiv.swap i j) j) * 1) = eps σ ^ 2 * (M (σ i) (σ i) (σ j) (σ j) - M (σ i) (σ j) (σ j) (σ i))
    · simp [eps_sw σ ne e,o]; /-> ⊢ eps σ * eps σ * M (σ i) (σ i) (σ j) (σ j) + -(eps σ * eps σ * M (σ i) (σ j) (σ j) (σ i)) = … -/ ring
    --> e : ¬↑i / 11 = ↑j / 11
    --> ⊢ eps σ * eps σ * (M (σ i) (σ i) (σ j) (σ j) * ∏ k ∈ (univ.erase i).erase j, S (σ k) (σ k)) + eps σ * eps (σ * Equiv.swap i j) * (M (σ i) ((σ * Equiv.swap i j) i) (σ j) ((σ * Equiv.swap i j) j) * 1) = eps σ ^ 2 * (M (σ i) (σ i) (σ j) (σ j) - 0)
    · have : eps (σ*Equiv.swap i j)=0 := if_neg fun h => e (by simpa [eps_s z] using h j)
      simp [this,o,sq]
  --> ⊢ ∀ (x : Pm n), x ≠ σ ∧ x ≠ σ * Equiv.swap i j → eps σ * eps x * … σ x = 0
  · rintro τ ⟨a,b⟩; by_contra h; have e := dS_z o h; simp only [mem_erase,mem_univ,and_true] at e
    --> τ : Pm n;  a : τ ≠ σ;  b : τ ≠ σ * Equiv.swap i j
    --> h : ¬eps σ * eps τ * (fun σ τ => M (σ i) (τ i) (σ j) (τ j) * ∏ k ∈ (univ.erase i).erase j, S (σ k) (τ k)) σ τ = 0
    --> e : ∀ (k : Fin n), k ≠ j ∧ k ≠ i → σ k = τ k  ⊢ False
    have t := τ.injective
    --> t : Function.Injective ⇑τ
    have p (k) (h : k=i ∨ k=j) : τ k=σ i ∨ τ k=σ j := by obtain ⟨l,hl⟩ := σ.surjective (τ k); have := e l; /-> l : Fin n;  hl : σ l = τ k;  this : l ≠ j ∧ l ≠ i → σ l = τ l -/ grind
    have := p j (.inr rfl); have := t.ne ne
    --> this✝ : τ j = σ i ∨ τ j = σ j;  this : τ i ≠ τ j
    rcases p i (.inl rfl) with q|q
    --> q : τ i = σ i
    · exact a (Equiv.ext fun k => by grind)
    --> q : τ i = σ j
    · exact b (Equiv.ext fun k => by simp only [Equiv.Perm.mul_apply,Equiv.swap_apply_def]; /-> k : Fin n  ⊢ τ k = σ (if k = i then j else if k = j then i else k) -/ grind)
lemma dS_0 (i : Fin n) : dS (fun σ τ => ∏ k, S (σ k) (τ k))=NN n := by
  simp only [←mul_prod_erase _ _ (mem_univ i),dS_1 o S]; /-> ⊢ ∑ σ, eps σ ^ 2 * S (σ i) (σ i) = NN n -/ simp [o,NN]
lemma dS_1s (M : Fin n→Fin n→ℝ) : ∑ i, dS (fun σ τ => M (σ i) (τ i)*∏ k∈univ.erase i, S (σ k) (τ k))=NN n*∑ i, M i i := by
  simp only [dS_1 o]; rw [sum_comm,NN,sum_mul]; /-> ⊢ ∑ y, ∑ x, eps y ^ 2 * M (y x) (y x) = ∑ i, eps i ^ 2 * ∑ i, M i i -/ exact sum_congr rfl fun σ _ => by rw [←mul_sum,Equiv.sum_comp σ fun i => M i i]
lemma dS_2s (M : Fin n→Fin n→Fin n→Fin n→ℝ) : ∑ i, ∑ j∈univ.erase i, dS (fun σ τ => M (σ i) (τ i) (σ j) (τ j)*∏ k∈(univ.erase i).erase j, S (σ k) (τ k))=
    NN n*∑ i, ∑ j, (M i i j j-if i.val/11=j.val/11 then M i j j i else 0) := by
  rw [sum_congr rfl fun i _ => ((sum_congr rfl fun j h => dS_2 o M (ne_of_mem_erase h).symm).trans (sum_erase _ (by simp))).trans sum_comm,sum_comm,NN,sum_mul]
  --> ⊢ ∑ y, ∑ x, ∑ x_1, eps y ^ 2 * (M (y x) (y x) (y x_1) (y x_1) - if ↑(y x) / 11 = ↑(y x_1) / 11 then M (y x) (y x_1) (y x_1) (y x) else 0) = ∑ i, eps i ^ 2 * …
  refine sum_congr rfl fun σ _ => ?_
  --> σ : Pm n;  x✝ : σ ∈ univ
  --> ⊢ ∑ x, ∑ x_1, eps σ ^ 2 * (M (σ x) (σ x) (σ x_1) (σ x_1) - if ↑(σ x) / 11 = ↑(σ x_1) / 11 then M (σ x) (σ x_1) (σ x_1) (σ x) else 0) = eps σ ^ 2 * …
  simp only [←mul_sum]; congr 1; /-> ⊢ ∑ i, ∑ i_1, (M (σ i) (σ i) (σ i_1) (σ i_1) - if ↑(σ i) / 11 = ↑(σ i_1) / 11 then M (σ i) (σ i_1) (σ i_1) (σ i) else 0) = … -/ exact Fintype.sum_equiv σ _ _ fun i => Fintype.sum_equiv σ _ _ fun j => rfl
omit o
def slt (φ : Fin n→Space→ℝ) (x : Fin n→Space) := sD fun σ : Pm n => ∏ k, φ (σ k) (x k)
lemma slt_c {φ : Fin n→Space→ℝ} (h : ∀ i, ContDiff ℝ (⊤:ℕ∞) (φ i)) : ContDiff ℝ (⊤:ℕ∞) (slt φ) := by unfold slt sD; /-> ⊢ ContDiff ℝ ↑⊤ fun x => ∑ σ, eps σ * (fun σ => ∏ k, φ (σ k) (x k)) σ -/ fun_prop
lemma slt_p (φ : Fin n→Space→ℝ) (hn : n≤22) : Pauli 11 (slt φ) := fun i j h k x => by
  --> ⊢ slt φ (x ∘ ⇑(Equiv.swap i j)) = -slt φ x
  simp only [slt,sD,←sum_neg_distrib]; refine Fintype.sum_equiv (Equiv.mulRight (Equiv.swap i j)) _ _ fun σ => ?_
  --> σ : Equiv.Perm (Fin n)
  --> ⊢ eps σ * ∏ k, φ (σ k) ((x ∘ ⇑(Equiv.swap i j)) k) = -(eps ((Equiv.mulRight (Equiv.swap i j)) σ) * ∏ k, φ (((Equiv.mulRight (Equiv.swap i j)) σ) k) (x k))
  simp [eps_sw σ h (by omega)]; left; /-> ⊢ ∏ x_1, φ (σ x_1) (x ((Equiv.swap i j) x_1)) = ∏ k, φ (σ ((Equiv.swap i j) k)) (x k) -/ exact Fintype.prod_equiv (Equiv.swap i j) _ _ (by simp)
lemma slt_d {φ : Fin n→Space→ℝ} (h : ∀ i, Differentiable ℝ (φ i)) (x i v) : fderiv ℝ (slt φ) x (Pi.single i v)=sD fun σ : Pm n => fderiv ℝ (φ (σ i)) (x i) v*∏ k∈univ.erase i, φ (σ k) (x k) := by
  have : fderiv ℝ (slt φ) x=_ := (HasFDerivAt.fun_sum (u := univ) fun (σ : Pm n) _ => (HasFDerivAt.finset_prod (u := univ) fun k _ => (h (σ k) (x k)).hasFDerivAt.comp x (hasFDerivAt_apply k x)).const_mul (eps σ)).fderiv
  --> this : fderiv ℝ (slt φ) x = ∑ i, eps i • ∑ i_1, (∏ j ∈ univ.erase i_1, φ (i j) (x j)) • fderiv ℝ (φ (i i_1)) (x i_1) ∘SL ContinuousLinearMap.proj i_1
  rw [this]; /-> ⊢ (∑ i, eps i • ∑ i_1, (∏ j ∈ univ.erase i_1, φ (i j) (x j)) • fderiv ℝ (φ (i i_1)) (x i_1) ∘SL ContinuousLinearMap.proj i_1) (Pi.single i v) = … -/ simp [sD,Pi.single_apply,apply_ite,mul_comm]
end
attribute [irreducible] dS sD NN slt
lemma cutoff (nu) {ψ : Cf→ℝ} (c : ContDiff ℝ (⊤:ℕ∞) ψ) (p : Pauli 11 ψ) {N V U : ℝ} {K : Fin 21→Fin 3→ℝ} (n0 : 0<N) (n : HI (fun x => ψ x^2) N)
    (k : ∀ i k, HI (fun x => fderiv ℝ ψ x (Pi.single i (ev k))^2) (K i k)) (v : HI (fun x => (molecule 21 11 nu).potential x*ψ x^2) V) (lt : ∑ i, ∑ k, 1/2*K i k+V<U*N) :
    ∃ f, (molecule 21 11 nu).IsState f ∧ (molecule 21 11 nu).energy f<U := by
  obtain ⟨χ,cc,cs,c0,sy⟩ : ∃ χ:Cf→ℝ, ContDiff ℝ (⊤:ℕ∞) χ ∧ HasCompactSupport χ ∧ χ 0=1 ∧ ∀ x (σ : Pm 21), χ (x∘σ)=χ x := by
    let b : ContDiffBump (0:Space) := ⟨1,2,by norm_num,by norm_num⟩
    refine ⟨fun x => ∏ i, b (x i),contDiff_prod fun i _ => b.contDiff.comp (by fun_prop),cs_iff.2 ⟨2,by norm_num,fun x h => (pi_norm_le_iff_of_nonneg (by norm_num)).2 fun i => ?_⟩,prod_eq_one fun _ _ => b.one_of_mem_closedBall (by simp [b]),fun x σ => Equiv.prod_comp σ fun i => b (x i)⟩
    --> x : Cf;  h : ∏ i, ↑b (x i) ≠ 0;  i : Fin 21  ⊢ ‖x i‖ ≤ 2
    by_contra! k; /-> k : 2 < ‖x i‖  ⊢ False -/ exact h (prod_eq_zero (mem_univ i) (b.zero_of_le_dist (by simpa using k.le)))
  have L {g F : Cf→ℝ} {w} (a : Continuous g) (b : HasCompactSupport g) (h : HI F w) : ∃ G:ℝ→ℝ, Continuous G ∧ G 0=g 0*w ∧ ∀ t:ℝ, HI (fun x => F x*g (t•x)) (G t) := by
    have B := (Nice.cont a b).b
    --> B : Bd g
    have I (t:ℝ) := (B.comp (measurable_const_smul t)).int h.1
    --> I : ∀ (t : ℝ), Integrable (fun x => F x * g (t • x)) volume
    obtain ⟨C,b⟩ := B.b
    --> C : ℝ;  b : ∀ (x : Cf), |g x| ≤ C
    exact ⟨fun t => ∫ x, F x*g (t•x),continuous_of_dominated (fun t => (I t).1) (fun t => .of_forall fun x => norm_mul_le_of_le le_rfl (b _)) (h.1.norm.mul_const C) (.of_forall fun x => by fun_prop),by simp only [zero_smul,integral_mul_const,h.2]; ring,fun t => ⟨I t,rfl⟩⟩
  have L2 {F w} := @L (fun x => χ x*χ x) F w (by fun_prop) cs.mul_left
  --> L2 : ∀ {F : Cf → ℝ} {w : ℝ}, HI F w → ∃ G, Continuous G ∧ G 0 = χ 0 * χ 0 * w ∧ ∀ (t : ℝ), HI (fun x => F x * (χ (t • x) * χ (t • x))) (G t)
  simp only [c0,one_mul] at L2
  --> L2 : ∀ {F : Cf → ℝ} {w : ℝ}, HI F w → ∃ G, Continuous G ∧ G 0 = w ∧ …
  let f (t:ℝ) (x) := χ (t•x)*ψ x
  have dc := cc.continuous_fderiv (by simp); have dp := c.continuous_fderiv (by simp)
  --> dc : Continuous (fderiv ℝ χ);  dp : Continuous (fderiv ℝ ψ)
  have D {e w} (h : HI (fun x => fderiv ℝ ψ x e^2) w) : ∃ G:ℝ→ℝ, Continuous G ∧ G 0=w ∧ ∀ t, HI (fun x => fderiv ℝ (f t) x e^2) (G t) := by
    obtain ⟨A,a,a0,ha⟩ := L2 h
    --> A : ℝ → ℝ;  a : Continuous A;  a0 : A 0 = w
    --> ha : ∀ (t : ℝ), HI (fun x => (fderiv ℝ ψ x) e ^ 2 * (χ (t • x) * χ (t • x))) (A t)
    obtain ⟨B,b,_,hb⟩ := L (g := fun x => fderiv ℝ χ x e*fderiv ℝ χ x e) (by fun_prop) (cs.fderiv_apply ℝ e).mul_left n
    --> B : ℝ → ℝ;  b : Continuous B;  left✝ : B 0 = (fderiv ℝ χ 0) e * (fderiv ℝ χ 0) e * N
    --> hb : ∀ (t : ℝ), HI (fun x => ψ x ^ 2 * ((fderiv ℝ χ (t • x)) e * (fderiv ℝ χ (t • x)) e)) (B t)
    obtain ⟨C,_,_,hc⟩ := L (g := fun x => fderiv ℝ χ x e*χ x) (F := fun x => ψ x*fderiv ℝ ψ x e) (by fun_prop) cs.mul_left ⟨(n.1.add h.1).mono' (Continuous.aestronglyMeasurable (by fun_prop)) (.of_forall fun x => by
      --> x : Cf  ⊢ ‖ψ x * (fderiv ℝ ψ x) e‖ ≤ ((fun x => ψ x ^ 2) + fun x => (fderiv ℝ ψ x) e ^ 2) x
      simp only [Pi.add_apply]; exact abs_le.2 ⟨by nlinarith,by nlinarith⟩),rfl⟩
    --> C : ℝ → ℝ;  left✝¹ : Continuous C
    --> left✝ : C 0 = (fderiv ℝ χ 0) e * χ 0 * ∫ (x : Cf), ψ x * (fderiv ℝ ψ x) e
    --> hc : ∀ (t : ℝ), HI (fun x => ψ x * (fderiv ℝ ψ x) e * ((fderiv ℝ χ (t • x)) e * χ (t • x))) (C t)
    refine ⟨fun t => A t+t^2*B t+2*t*C t,by fun_prop,by simpa,fun t => (((ha t).add ((hb t).mul _)).add ((hc t).mul _)).cg (fun x => ?_) rfl⟩
    --> t : ℝ;  x : Cf
    --> ⊢ (fderiv ℝ (f t) x) e ^ 2 = (fderiv ℝ ψ x) e ^ 2 * (χ (t • x) * χ (t • x)) + t ^ 2 * (ψ x ^ 2 * ((fderiv ℝ χ (t • x)) e * (fderiv ℝ χ (t • x)) e)) + 2 * t * (ψ x * (fderiv ℝ ψ x) e * ((fderiv ℝ χ (t • x)) e * χ (t • x)))
    have : fderiv ℝ (f t) x=_ := (((cc.differentiable (by simp) _).hasFDerivAt.comp x ((hasFDerivAt_id x).const_smul t)).mul (c.differentiable (by simp) x).hasFDerivAt).fderiv
    --> this : fderiv ℝ (f t) x = (χ ∘ (t • id)) x • fderiv ℝ ψ x + ψ x • fderiv ℝ χ ((t • id) x) ∘SL (t • ContinuousLinearMap.id ℝ Cf)
    rw [this]; simp; /-> ⊢ (χ (t • x) * (fderiv ℝ ψ x) e + ψ x * (t * (fderiv ℝ χ (t • x)) e)) ^ 2 = … -/ ring
  choose G g g0 hg using fun i j => D (k i j)
  --> G : Fin 21 → Fin 3 → ℝ → ℝ;  g : ∀ (i : Fin 21) (j : Fin 3), Continuous (G i j)
  --> g0 : ∀ (i : Fin 21) (j : Fin 3), G i j 0 = K i j
  --> hg : ∀ (i : Fin 21) (j : Fin 3) (t : ℝ), HI (fun x => (fderiv ℝ (f t) x) (Pi.single i (ev j)) ^ 2) (G i j t)
  obtain ⟨A,a,rfl,ha⟩ := L2 n
  --> A : ℝ → ℝ;  a : Continuous A;  ha : ∀ (t : ℝ), HI (fun x => ψ x ^ 2 * (χ (t • x) * χ (t • x))) (A t)
  --> n0 : 0 < A 0;  n : HI (fun x => ψ x ^ 2) (A 0);  lt : ∑ i, ∑ k, 1 / 2 * K i k + V < U * A 0
  obtain ⟨B,b,rfl,hb⟩ := L2 v
  --> B : ℝ → ℝ;  b : Continuous B
  --> hb : ∀ (t : ℝ), HI (fun x => (molecule 21 11 nu).potential x * ψ x ^ 2 * (χ (t • x) * χ (t • x))) (B t)
  --> v : HI (fun x => (molecule 21 11 nu).potential x * ψ x ^ 2) (B 0)
  --> lt : ∑ i, ∑ k, 1 / 2 * K i k + B 0 < U * A 0
  obtain ⟨t,⟨h1,h2⟩,t0⟩ := ((((continuousAt_const.eventually_lt a.continuousAt n0).and (ContinuousAt.eventually_lt (f := fun t => ∑ i, ∑ k, 1/2*G i k t+B t) (g := fun t => U*A t) (by fun_prop) (by fun_prop) (by simpa only [g0] using lt))).filter_mono (nhdsWithin_le_nhds (s := {0}ᶜ))).and self_mem_nhdsWithin).exists
  --> t : ℝ;  t0 : t ∉ {0};  h1 : 0 < A t;  h2 : ∑ i, ∑ k, 1 / 2 * G i k t + B t < U * A t
  obtain ⟨z,hz⟩ : ∃ z:ℝ, z^2=(A t)⁻¹ := ⟨_,Real.sq_sqrt (by positivity)⟩
  have cf : ContDiff ℝ (⊤:ℕ∞) (f t) := by fun_prop
  refine ⟨fun x => z*f t x,⟨by fun_prop,(cs.comp_smul t0).mul_right.mul_left,fun i j h k x => ?_,(((ha t).mul (z^2)).cg (fun x => by simp only [f]; ring) (by rw [hz]; field_simp)).2⟩,?_⟩
  --> i j : Fin 21;  h : i ≠ j;  k : ↑i < 11 ↔ ↑j < 11;  x : Fin 21 → Space
  --> ⊢ (fun x => z * f t x) (x ∘ ⇑(Equiv.swap i j)) = -(fun x => z * f t x) x
  · have : χ (t•(x∘Equiv.swap i j))=_ := sy (t•x) _
    --> this : χ (t • x ∘ ⇑(Equiv.swap i j)) = χ (t • x)
    simp only [f,this,p i j h k]; /-> ⊢ z * (χ (t • x) * -ψ x) = -(z * (χ (t • x) * ψ x)) -/ ring
  --> ⊢ ((molecule 21 11 nu).energy fun x => z * f t x) < U
  · refine lt_of_eq_of_lt ((((HI.sum univ fun i _ => .sum univ fun k _ => (hg i k t).mul (1/2)).add (hb t)).mul (z^2)).cg (fun x => ?_) rfl).2 (by rwa [hz,inv_mul_lt_iff₀' h1])
    --> x : Cf
    --> ⊢ kinetic (molecule 21 11 nu).mass (fun x => z * f t x) x + (molecule 21 11 nu).potential x * (fun x => z * f t x) x ^ 2 = z ^ 2 * (∑ i, ∑ i_1, 1 / 2 * (fderiv ℝ (f t) x) (Pi.single i (ev i_1)) ^ 2 + (molecule 21 11 nu).potential x * ψ x ^ 2 * (χ (t • x) * χ (t • x)))
    simp only [kinetic,fderiv_const_mul (cf.differentiable (by simp) x),mul_add,mul_sum]; congr 1
    --> ⊢ ∑ x_1, ∑ x_2, (z • fderiv ℝ (f t) x) (Pi.single x_1 (EuclideanSpace.single x_2 1)) ^ 2 / (2 * (molecule 21 11 nu).mass x_1) = ∑ x_1, ∑ i, z ^ 2 * (1 / 2 * (fderiv ℝ (f t) x) (Pi.single x_1 (ev i)) ^ 2)
    · exact sum_congr rfl fun _ _ => sum_congr rfl fun _ _ => by simp [molecule,ev]; /-> x✝³ : Fin 21;  x✝² : x✝³ ∈ univ;  x✝¹ : Fin 3;  x✝ : x✝¹ ∈ univ  ⊢ (z * (fderiv ℝ (f t) x) (Pi.single x✝³ (EuclideanSpace.single x✝¹ 1))) ^ 2 / 2 = z ^ 2 * (2⁻¹ * (fderiv ℝ (f t) x) (Pi.single x✝³ (EuclideanSpace.single x✝¹ 1)) ^ 2) -/ ring
    --> ⊢ (molecule 21 11 nu).potential x * (z * f t x) ^ 2 = z ^ 2 * (… * (χ (t • x) * χ (t • x)))
    · simp only [f]; /-> ⊢ (molecule 21 11 nu).potential x * (z * (χ (t • x) * ψ x)) ^ 2 = … -/ ring
lemma slater (nu) {φ : Fin 21→Space→ℝ} (c : ∀ i, ContDiff ℝ (⊤:ℕ∞) (φ i)) (b : ∀ i, Bd (φ i)) {S V : Fin 21→Fin 21→ℝ} {T : Fin 3→Fin 21→Fin 21→ℝ} {M : Fin 21→Fin 21→Fin 21→Fin 21→ℝ}
    (s : ∀ i j, HI (fun y => φ i y*φ j y) (S i j)) (o : ∀ i j : Fin 21, i.val/11=j.val/11 → S i j=if i=j then 1 else 0)
    (t : ∀ k i j, HI (fun y => fderiv ℝ (φ i) y (ev k)*fderiv ℝ (φ j) y (ev k)) (T k i j)) (v : ∀ i j, HI (fun y => Vn nu y*(φ i y*φ j y)) (V i j))
    (m : ∀ i j k l, HI (fun z => (∫ y, 1/‖y-z‖*(φ i y*φ j y))*(φ k z*φ l z)) (M i j k l)) {U}
    (lt : ∑ i, (1/2*∑ k, T k i i-V i i)+(∑ i, ∑ j, (M i i j j-if i.val/11=j.val/11 then M i j j i else 0))/2+nuclearRepulsion nu<U) :
    ∃ f, (molecule 21 11 nu).IsState f ∧ (molecule 21 11 nu).energy f<U := by
  have s' (σ τ : Pm 21) (k) := s (σ k) (τ k)
  --> s' : ∀ (σ τ : Pm 21) (k : Fin 21), HI (fun y => φ (σ k) y * φ (τ k) y) (S (σ k) (τ k))
  have N : HI (fun x => slt φ x^2) (NN 21) := by
    rw [←dS_0 o 0]; unfold slt; /-> ⊢ HI (fun x => (sD fun σ => ∏ k, φ (σ k) (x k)) ^ 2) (dS fun σ τ => ∏ k, S (σ k) (τ k)) -/ exact sD_HI1 fun σ τ => (HI.prod (s' σ τ)).cg (fun x => prod_mul_distrib.symm) rfl
  have A := HI.sum univ fun i _ => sD_HI (F := fun (σ : Pm 21) x => ∏ k, φ (σ k) (x k)) (w := fun x => Vn nu (x i)) fun σ τ => (HI.one (s' σ τ) i (v (σ i) (τ i))).cg (fun x => by rw [←prod_mul_distrib,←mul_prod_erase _ _ (mem_univ i)]; ring) rfl
  --> A : HI (fun x => ∑ i, Vn nu (x i) * (sD fun x_1 => ∏ k, φ (x_1 k) (x k)) ^ 2) (∑ i, dS fun σ τ => V (σ i) (τ i) * ∏ j ∈ univ.erase i, S (σ j) (τ j))
  have B := HI.sum univ fun i _ => .sum (univ.erase i) fun j h => sD_HI (F := fun (σ : Pm 21) x => ∏ k, φ (σ k) (x k)) (w := fun x => 1/‖x i-x j‖) fun σ τ => (HI.two (s' σ τ) (ne_of_mem_erase h) ((b _).mul (b _)) (m _ _ _ _)).cg (fun x => by rw [←prod_mul_distrib]) rfl
  --> B : HI (fun x => ∑ i, ∑ i_1 ∈ univ.erase i, 1 / ‖x i - x i_1‖ * (sD fun x_1 => ∏ k, φ (x_1 k) (x k)) ^ 2) (∑ i, ∑ i_1 ∈ univ.erase i, dS fun σ τ => M (σ i) (τ i) (σ i_1) (τ i_1) * ∏ k ∈ (univ.erase i).erase i_1, S (σ k) (τ k))
  rw [dS_1s o] at A; rw [dS_2s o] at B
  --> A : HI (fun x => ∑ i, Vn nu (x i) * (sD fun x_1 => ∏ k, φ (x_1 k) (x k)) ^ 2) (NN 21 * ∑ i, V i i)
  --> B : HI … (NN 21 * ∑ i, ∑ j, (M i i j j - if ↑i / 11 = ↑j / 11 then M i j j i else 0))
  refine cutoff nu (slt_c c) (slt_p _ (by simp)) NN_pos N (K := fun i k => dS fun σ τ : Pm 21 => T k (σ i) (τ i)*∏ k∈univ.erase i, S (σ k) (τ k)) (fun i k => ?_) ((((B.mul (1/2)).sub A).add (N.mul (nuclearRepulsion nu))).cg (fun x => ?_) rfl) ?_
  --> i : Fin 21;  k : Fin 3
  --> ⊢ HI (fun x => (fderiv ℝ (slt φ) x) (Pi.single i (ev k)) ^ 2) (dS fun σ τ => T k (σ i) (τ i) * ∏ k ∈ univ.erase i, S (σ k) (τ k))
  · simp only [slt_d fun i => (c i).differentiable (by simp)]
    --> ⊢ HI (fun x => (sD fun σ => (fderiv ℝ (φ (σ i)) (x i)) (ev k) * ∏ k ∈ univ.erase i, φ (σ k) (x k)) ^ 2) …
    exact sD_HI1 fun σ τ => (HI.one (s' σ τ) i (t k (σ i) (τ i))).cg (fun x => by rw [prod_mul_distrib]; ring) rfl
  --> x : Cf
  --> ⊢ (molecule 21 11 nu).potential x * slt φ x ^ 2 = 1 / 2 * ∑ i, ∑ i_1 ∈ univ.erase i, 1 / ‖x i - x i_1‖ * (sD fun x_1 => ∏ k, φ (x_1 k) (x k)) ^ 2 - ∑ i, Vn nu (x i) * (sD fun x_1 => ∏ k, φ (x_1 k) (x k)) ^ 2 + nuclearRepulsion nu * slt φ x ^ 2
  · simp only [←sum_mul,slt,molecule,coulomb,Vn,sum_erase_eq_sub (mem_univ _),sum_sub_distrib]
    rw [tri_sum (fun i j => 1/‖x i-x j‖) fun _ _ => by rw [norm_sub_rev]]; ring
  --> ⊢ (∑ i, ∑ k, 1 / 2 * dS fun σ τ => T k (σ i) (τ i) * ∏ k ∈ univ.erase i, S (σ k) (τ k)) + (1 / 2 * (NN 21 * ∑ i, ∑ j, (M i i j j - if ↑i / 11 = ↑j / 11 then M i j j i else 0)) - NN 21 * ∑ i, V i i + nuclearRepulsion nu * NN 21) < U * NN 21
  · rw [sum_comm]; simp only [←mul_sum,dS_1s o]; rw [sum_sub_distrib,←mul_sum,sum_comm] at lt
    --> lt : 1 / 2 * ∑ y, ∑ x, T y x x - ∑ x, V x x + … + nuclearRepulsion nu < U
    --> ⊢ 1 / 2 * (NN 21 * ∑ i, ∑ i_1, T i i_1 i_1) + … < U * NN 21
    linarith [mul_lt_mul_of_pos_left lt (NN_pos (n := 21))]
end
noncomputable section
open MeasureTheory Finset Numerics Real
def gs (a:ℝ) (P x : Space) := exp (-a*‖x-P‖^2)
lemma ns3 (x : Space) : ‖x‖^2=x 0^2+x 1^2+x 2^2 := by simp [EuclideanSpace.norm_sq_eq,Fin.sum_univ_three]
@[fun_prop] lemma gs_c (a P) : ContDiff ℝ (⊤:ℕ∞) (gs a P) := (contDiff_const.mul ((contDiff_id.sub contDiff_const).norm_sq ℝ)).exp
lemma gs_b {a} (h : 0<a) (P) : Bd (gs a P) := ⟨(gs_c a P).continuous.measurable,1,fun x => by simp [gs]; /-> ⊢ 0 ≤ a * ‖x - P‖ ^ 2 -/ positivity⟩
lemma gs_i {a} (h : 0<a) (P) : HI (gs a P) (√(π/a)^3) := by
  have : ∫ x, gs a P x=√(π/a)^3 := by
    unfold gs; rw [integral_sub_right_eq_self (fun x:Space => exp (-a*‖x‖^2)),GaussianFourier.integral_rexp_neg_mul_sq_norm h,rpow_div_two_eq_sqrt _ (by positivity)]; simp
  exact ⟨.of_integral_ne_zero (by rw [this]; positivity),this⟩
lemma gs_m {a b : ℝ} (h : 0<a+b) (A B x) : gs a A x*gs b B x=exp (-(a*b/(a+b))*‖A-B‖^2)*gs (a+b) ((a+b)⁻¹•(a•A+b•B)) x := by
  simp only [gs,←exp_add,ns3]; congr 1; simp; field_simp; ring
def ovl (a b d : ℝ) := exp (-(a*b/(a+b))*d)*√(π/(a+b))^3
lemma gs_o {a b : ℝ} (h : 0<a+b) (A B) : HI (fun x => gs a A x*gs b B x) (ovl a b (‖A-B‖^2)) := ((gs_i h _).mul _).cg (gs_m h A B) rfl
lemma gs_d (a P x k) : fderiv ℝ (gs a P) x (ev k)= -2*a*((x k-P k)*gs a P x) := by
  have : fderiv ℝ (gs a P) x=_ := (((hasFDerivAt_id x).sub_const P).norm_sq.const_mul (-a)).exp.fderiv
  --> this : fderiv ℝ (gs a P) x = rexp (-a * ‖id x - P‖ ^ 2) • -a • 2 • (innerSL ℝ) (id x - P) ∘SL ContinuousLinearMap.id ℝ Space
  rw [this]; simp [gs,ev,EuclideanSpace.inner_single_right]; /-> ⊢ rexp (-(a * ‖x - P‖ ^ 2)) * (a * (2 * (x.ofLp k - P.ofLp k))) = 2 * a * ((x.ofLp k - P.ofLp k) * rexp (-(a * ‖x - P‖ ^ 2))) -/ ring
lemma gs_n {a} (h : 0<a) (P : Space) (k) (n:ℕ) : Integrable fun x:Space => (x k-P k)^n*gs a P x := …  -- left out, as it's proved elsewhere
lemma gs_mo {a} (h : 0<a) (P : Space) (k) (n:ℕ) : HI (fun x:Space => (x k-P k)^(n+1)*gs a P x) (n/(2*a)*∫ x:Space, (x k-P k)^(n-1)*gs a P x) := by
  have D (x:Space) : HasFDerivAt (fun x:Space => (x k-P k)^n) _ x := ((EuclideanSpace.proj (𝕜 := ℝ) k).hasFDerivAt.sub_const (P k)).pow n
  --> D : ∀ (x : Space), HasFDerivAt (fun x => (x.ofLp k - P.ofLp k) ^ n) ((n • ((EuclideanSpace.proj k) x - P.ofLp k) ^ (n - 1)) • EuclideanSpace.proj k) x
  have A (x:Space) : fderiv ℝ (fun x:Space => (x k-P k)^n) x (ev k)*gs a P x=n*((x k-P k)^(n-1)*gs a P x) := by rw [(D x).fderiv]; /-> ⊢ ((n • ((EuclideanSpace.proj k) x - P.ofLp k) ^ (n - 1)) • EuclideanSpace.proj k) (ev k) * gs a P x = … -/ simp [ev,mul_assoc]
  have B (x:Space) : (x k-P k)^n*fderiv ℝ (gs a P) x (ev k)= -2*a*((x k-P k)^(n+1)*gs a P x) := by rw [gs_d]; /-> ⊢ (x.ofLp k - P.ofLp k) ^ n * (-2 * a * ((x.ofLp k - P.ofLp k) * gs a P x)) = … -/ ring
  have := integral_mul_fderiv_eq_neg_fderiv_mul_of_integrable (v := ev k) (by simp only [A]; exact (gs_n h P k _).const_mul _) (by simp only [B]; exact (gs_n h P k _).const_mul _) (gs_n h P k n) (fun x _ => (D x).differentiableAt) fun x _ => (gs_c a P).differentiable (by simp) x
  --> this : ∫ (x : Space), (x.ofLp k - P.ofLp k) ^ n * (fderiv ℝ (gs a P) x) (ev k) ∂volume = -∫ (x : Space), (fderiv ℝ (fun x => (x.ofLp k - P.ofLp k) ^ n) x) (ev k) * gs a P x ∂volume
  simp only [A,B,integral_const_mul] at this
  --> this : -2 * a * ∫ (a_1 : Space), (a_1.ofLp k - P.ofLp k) ^ (n + 1) * gs a P a_1 ∂volume = -(↑n * ∫ (a_1 : Space), (a_1.ofLp k - P.ofLp k) ^ (n - 1) * gs a P a_1 ∂volume)
  refine ⟨gs_n h P k _,?_⟩; rw [div_mul_eq_mul_div,eq_div_iff (by positivity)]; /-> ⊢ (∫ (x : Space), …) * (2 * a) = ↑n * … -/ linarith
lemma gs_t {a b : ℝ} (h : 0<a+b) (A B : Space) (k) : HI (fun x => fderiv ℝ (gs a A) x (ev k)*fderiv ℝ (gs b B) x (ev k)) (ovl a b (‖A-B‖^2)*(2*(a*b/(a+b))*(1-2*(a*b/(a+b))*(A k-B k)^2))) := by
  have m := gs_m h A B
  --> m : ∀ (x : Space), gs a A x * gs b B x = rexp (-(a * b / (a + b)) * ‖A - B‖ ^ 2) * gs (a + b) ((a + b)⁻¹ • (a • A + b • B)) x
  set P := (a+b)⁻¹•(a•A+b•B) with e
  refine ((((gs_mo h P k 1).add ((gs_mo h P k 0).mul (2*P k-A k-B k))).add ((gs_i h P).mul ((P k-A k)*(P k-B k)))).mul (4*a*b*exp (-(a*b/(a+b))*‖A-B‖^2))).cg (fun x => ?_) ?_
  --> x : Space
  --> ⊢ … = 4 * a * b * rexp (-(a * b / (a + b)) * ‖A - B‖ ^ 2) * ((x.ofLp k - P.ofLp k) ^ (1 + 1) * gs (a + b) P x + (2 * P.ofLp k - A.ofLp k - B.ofLp k) * ((x.ofLp k - P.ofLp k) ^ (0 + 1) * gs (a + b) P x) + (P.ofLp k - A.ofLp k) * (P.ofLp k - B.ofLp k) * gs (a + b) P x)
  · simp only [gs_d]; /-> ⊢ -2 * a * ((x.ofLp k - A.ofLp k) * gs a A x) * (-2 * b * ((x.ofLp k - B.ofLp k) * gs b B x)) = … -/ linear_combination 4*a*b*(x k-A k)*(x k-B k)*m x
  --> ⊢ ovl a b (‖A - B‖ ^ 2) * … = 4 * a * b * rexp (-(a * b / (a + b)) * ‖A - B‖ ^ 2) * ((↑1 / (2 * (a + b)) * ∫ (x : Space), (x.ofLp k - P.ofLp k) ^ (1 - 1) * gs (a + b) P x) + (2 * P.ofLp k - A.ofLp k - B.ofLp k) * (↑0 / (2 * (a + b)) * ∫ (x : Space), (x.ofLp k - P.ofLp k) ^ (0 - 1) * gs (a + b) P x) + (P.ofLp k - A.ofLp k) * (P.ofLp k - B.ofLp k) * √(π / (a + b)) ^ 3)
  · unfold ovl; generalize exp _=E; simp [(gs_i h P).2]; simp [e]; field_simp; /-> E : ℝ  ⊢ E * a * b * 2 ^ 2 * (a + b - a * b * 2 * (A.ofLp k - B.ofLp k) ^ 2) = E * a * b * 4 * (a + b + 2 * (a * A.ofLp k + b * B.ofLp k - (a + b) * A.ofLp k) * (a * A.ofLp k + b * B.ofLp k - (a + b) * B.ofLp k)) -/ ring
lemma inv_g (y c : Space) : 1/‖y-c‖=2/√π*∫ t in Set.Ioi (0:ℝ), gs (t^2) c y := by
  have this (t:ℝ) : gs (t^2) c y=exp (-‖y-c‖^2*t^2) := by unfold gs; congr 1; /-> ⊢ -t ^ 2 * ‖y - c‖ ^ 2 = -‖y - c‖ ^ 2 * t ^ 2 -/ ring
  simp only [this,integral_gaussian_Ioi]; simp; /-> ⊢ ‖y - c‖⁻¹ = √π / ‖y - c‖ / √π -/ field_simp
def om1 (p d t : ℝ) := exp (-(p*t^2/(p+t^2))*d)*√(p/(p+t^2))^3
lemma om1_i {p} (h : 0<p) (d) : IntegrableOn (om1 p d) (Set.Ioi 0) ∧ bo p d=2/√π*∫ t in Set.Ioi (0:ℝ), om1 p d t := by
  let f (t:ℝ) := t/√(p+t^2)
  have D (t) : HasDerivAt f (p/√(p+t^2)^3) t := by
    have q : 0<p+t^2 := by positivity
    refine ((hasDerivAt_id' t).div (((hasDerivAt_pow 2 t).const_add p).sqrt q.ne') (by positivity)).congr_deriv ?_
    --> ⊢ (1 * √(p + t ^ 2) - t * (↑2 * t ^ (2 - 1) / (2 * √(p + t ^ 2)))) / √(p + t ^ 2) ^ 2 = p / √(p + t ^ 2) ^ 3
    simp; field_simp; rw [sq_sqrt q.le]; /-> ⊢ p + t ^ 2 - t ^ 2 = p -/ ring
  have M := (strictMono_of_hasDerivAt_pos D fun t => by positivity).injective.injOn (s := Set.Ioi 0)
  --> M : Set.InjOn f (Set.Ioi 0)
  have I : f '' Set.Ioi 0=Set.Ioo 0 1 := by
    ext u; constructor
    --> u : ℝ  ⊢ u ∈ f '' Set.Ioi 0 → u ∈ Set.Ioo 0 1
    · rintro ⟨t,(k : 0<t),rfl⟩; /-> t : ℝ;  k : 0 < t  ⊢ f t ∈ Set.Ioo 0 1 -/ exact ⟨by positivity,(div_lt_one (by positivity)).2 (lt_sqrt_of_sq_lt (by linarith))⟩
    --> u : ℝ  ⊢ u ∈ Set.Ioo 0 1 → u ∈ f '' Set.Ioi 0
    · rintro ⟨a,b⟩; have : 0<1-u^2 := by nlinarith
      --> a : 0 < u;  b : u < 1
      refine ⟨u*√(p/(1-u^2)),Set.mem_Ioi.2 (by positivity),?_⟩
      --> ⊢ f (u * √(p / (1 - u ^ 2))) = u
      rw [show ∀ t, f t=t/√(p+t^2) from fun _ => rfl,show p+(u*√(p/(1-u^2)))^2=p/(1-u^2) by rw [mul_pow,sq_sqrt (by positivity)]; field_simp; ring]; /-> ⊢ u * √(p / (1 - u ^ 2)) / √(p / (1 - u ^ 2)) = u -/ field_simp
  let g (u:ℝ) := √p*exp (-(p*d)*u^2)
  have E (t) : |p/√(p+t^2)^3|•g (f t)=om1 p d t := by
    have q : 0<p+t^2 := by positivity
    rw [abs_of_pos (by positivity)]; simp only [g,f,om1,div_pow,sqrt_div h.le,sq_sqrt q.le,smul_eq_mul,pow_succ (√p) 2,sq_sqrt h.le]
    --> ⊢ p / √(p + t ^ 2) ^ 3 * (√p * rexp (-(p * d) * (t ^ 2 / (p + t ^ 2)))) = rexp (-(p * t ^ 2 / (p + t ^ 2)) * d) * (p * √p / √(p + t ^ 2) ^ 3)
    rw [show -(p*d)*(t^2/(p+t^2))= -(p*t^2/(p+t^2))*d by ring]; /-> ⊢ p / √(p + t ^ 2) ^ 3 * (√p * …) = rexp (-(p * t ^ 2 / (p + t ^ 2)) * d) * (p * √p / √(p + t ^ 2) ^ 3) -/ ring
  have A := integral_image_eq_integral_abs_deriv_smul measurableSet_Ioi (fun t _ => (D t).hasDerivWithinAt) M g
  --> A : ∫ (x : ℝ) in f '' Set.Ioi 0, g x = ∫ (x : ℝ) in Set.Ioi 0, |p / √(p + x ^ 2) ^ 3| • g (f x)
  have B := integrableOn_image_iff_integrableOn_abs_deriv_smul measurableSet_Ioi (fun t _ => (D t).hasDerivWithinAt) M g
  --> B : IntegrableOn g (f '' Set.Ioi 0) volume ↔ IntegrableOn (fun x => |p / √(p + x ^ 2) ^ 3| • g (f x)) (Set.Ioi 0) volume
  simp only [E,I] at A B
  --> A : ∫ (x : ℝ) in Set.Ioo 0 1, g x = ∫ (x : ℝ) in Set.Ioi 0, om1 p d x
  --> B : IntegrableOn g (Set.Ioo 0 1) volume ↔ IntegrableOn (fun x => om1 p d x) (Set.Ioi 0) volume
  refine ⟨B.1 ((Continuous.integrableOn_Icc (by fun_prop)).mono_set Set.Ioo_subset_Icc_self),?_⟩
  --> ⊢ bo p d = 2 / √π * ∫ (t : ℝ) in Set.Ioi 0, om1 p d t
  rw [←A]; /-> ⊢ bo p d = 2 / √π * ∫ (x : ℝ) in Set.Ioo 0 1, g x -/ simp [bo,boys,g,integral_const_mul,intervalIntegral.integral_of_le,integral_Ioc_eq_integral_Ioo,mul_assoc]
lemma om1_s {p d c} (h : 0<p) {F : ℝ→Space→ℝ} (m : Measurable (Function.uncurry F)) (n : ∀ t y, 0≤F t y) (k : ∀ t, HI (F t) (c*om1 p d t)) :
    HI (fun y => 2/√π*∫ t in Set.Ioi (0:ℝ), F t y) (c*bo p d) := by
  have I : Integrable (Function.uncurry F) ((volume.restrict (Set.Ioi 0)).prod volume) := (integrable_prod_iff m.aestronglyMeasurable).2 ⟨.of_forall fun t => (k t).1,by
    --> ⊢ Integrable (fun x => ∫ (y : Space), ‖Function.uncurry F (x, y)‖ ∂volume) (volume.restrict (Set.Ioi 0))
    simp only [Function.uncurry,norm_of_nonneg (n _ _),(k _).2]; /-> ⊢ Integrable (fun x => c * om1 p d x) (volume.restrict (Set.Ioi 0)) -/ exact (om1_i h d).1.const_mul c⟩
  refine ⟨I.integral_prod_right.const_mul _,?_⟩
  --> ⊢ ∫ (x : Space), 2 / √π * ∫ (t : ℝ) in Set.Ioi 0, F t x = c * bo p d
  rw [integral_const_mul,←integral_integral_swap I,(om1_i h d).2]; simp only [(k _).2,integral_const_mul]; /-> ⊢ 2 / √π * (c * ∫ (a : ℝ) in Set.Ioi 0, om1 p d a) = c * (2 / √π * ∫ (a : ℝ) in Set.Ioi 0, om1 p d a) -/ ring
lemma gs_v {p} (h : 0<p) (P c) : HI (fun y => 1/‖y-c‖*gs p P y) (√(π/p)^3*bo p (‖P-c‖^2)) := by
  refine (om1_s h (F := fun t y => gs p P y*gs (t^2) c y) (by unfold gs; fun_prop) (by intros; unfold gs; positivity) fun t => (gs_o (by positivity) P c).cg (fun _ => rfl) ?_).cg (fun y => by rw [inv_g,integral_const_mul]; ring) rfl
  --> t : ℝ  ⊢ √(π / p) ^ 3 * om1 p (‖P - c‖ ^ 2) t = ovl p (t ^ 2) (‖P - c‖ ^ 2)
  rw [om1,ovl,sqrt_div h.le,sqrt_div pi_pos.le,sqrt_div pi_pos.le]; /-> ⊢ (√π / √p) ^ 3 * (rexp (-(p * t ^ 2 / (p + t ^ 2)) * ‖P - c‖ ^ 2) * (√p / √(p + t ^ 2)) ^ 3) = rexp (-(p * t ^ 2 / (p + t ^ 2)) * ‖P - c‖ ^ 2) * (√π / √(p + t ^ 2)) ^ 3 -/ field_simp
lemma gs_e {p q} (h : 0<p) (k : 0<q) (P Q) : HI (fun z => bo p (‖P-z‖^2)*gs q Q z) (√(π/q)^3*bo (p*q/(p+q)) (‖P-Q‖^2)) := by
  refine (om1_s (by positivity) (F := fun t z => om1 p (‖P-z‖^2) t*gs q Q z) (by unfold gs om1; fun_prop) (by intros; unfold gs om1; positivity) fun t =>
    ((gs_o (a := p*t^2/(p+t^2)) (b := q) (by positivity) P Q).mul (√(p/(p+t^2))^3)).cg (fun z => by unfold om1 gs; rw [norm_sub_rev P]; ring) ?_).cg (fun y => by rw [(om1_i h _).2,integral_mul_const]; ring) rfl
  --> t : ℝ
  --> ⊢ √(π / q) ^ 3 * om1 (p * q / (p + q)) (‖P - Q‖ ^ 2) t = √(p / (p + t ^ 2)) ^ 3 * ovl (p * t ^ 2 / (p + t ^ 2)) q (‖P - Q‖ ^ 2)
  simp only [om1,ovl,mul_left_comm _ (exp _),←mul_pow]; rw [←sqrt_mul (by positivity),←sqrt_mul (by positivity)]
  --> ⊢ rexp (-(p * q / (p + q) * t ^ 2 / (p * q / (p + q) + t ^ 2)) * ‖P - Q‖ ^ 2) * √(π / q * (p * q / (p + q) / (p * q / (p + q) + t ^ 2))) ^ 3 = rexp (-(p * t ^ 2 / (p + t ^ 2) * q / (p * t ^ 2 / (p + t ^ 2) + q)) * ‖P - Q‖ ^ 2) * √(p / (p + t ^ 2) * (π / (p * t ^ 2 / (p + t ^ 2) + q))) ^ 3
  congr 3 <;> field_simp <;> ring
def nuc (s:ℕ) := if s=0 then united else nuclei
lemma Vn_eq {s} (h : s<2) (y) : Vn (nuc s) y=∑ n∈range 3, nZ n*(1/‖y-(s*nS n*nR n)•ev 2‖) := by
  have this (z:ℝ) : !₂[0,0,z]=z•ev 2 := by ext i; /-> i : Fin 3  ⊢ !₂[0, 0, z].ofLp i = (z • ev 2).ofLp i -/ fin_cases i <;> simp [ev]
  interval_cases s <;> simp [Vn,nuc,united,nuclei,this,sum_range_succ,nZ,nS,nR] <;> ring
def vec3 (f : ℕ→ℝ) : Space := !₂[f 0,f 1,f 2]
lemma vec3_d (f g) : ‖vec3 f-vec3 g‖^2=∑ k∈range 3, (f k-g k)^2 := by simp [ns3,vec3,sum_range_succ]
def bil (f g : ℕ→ℝ) (M : ℕ→ℕ→ℝ) := ∑ a∈range NG, ∑ b∈range NG, f a*g b*M a b
lemma bil_HI (f g : ℕ→ℝ) {u : ℕ→Space→ℝ} {w : Space→ℝ} {M : ℕ→ℕ→ℝ} (h : ∀ a<NG, ∀ b<NG, HI (fun y => w y*(u a y*u b y)) (M a b)) :
    HI (fun y => w y*((∑ a∈range NG, f a*u a y)*∑ a∈range NG, g a*u a y)) (bil f g M) :=
  (HI.sum _ fun a p => .sum _ fun b q => (h a (mem_range.1 p) b (mem_range.1 q)).mul _).cg (fun y => by
    --> ⊢ w y * ((∑ a ∈ range NG, f a * u a y) * ∑ a ∈ range NG, g a * u a y) = ∑ i ∈ range NG, ∑ i_1 ∈ range NG, f i * g i_1 * (w y * (u i y * u i_1 y))
    rw [sum_mul_sum]; simp only [mul_sum]; exact sum_congr rfl fun _ _ => sum_congr rfl fun _ _ => by ring) rfl
lemma bil_HI1 (f g : ℕ→ℝ) {u : ℕ→Space→ℝ} {M : ℕ→ℕ→ℝ} (h : ∀ a<NG, ∀ b<NG, HI (fun y => u a y*u b y) (M a b)) :
    HI (fun y => (∑ a∈range NG, f a*u a y)*∑ a∈range NG, g a*u a y) (bil f g M) := by
  simpa using bil_HI f g (w := fun _ => 1) (u := u) (M := M) (by simpa using h)
lemma gp_s (s a b) : gp s a b=gp s b a := add_comm _ _
lemma gP_s (s a b k) : gP s a b k=gP s b a k := by rw [gP,gP,gp_s,add_comm]
lemma gS_s (s a b) : gS s a b=gS s b a := by simp only [gS,gm,gd,gp_s s a,mul_comm (ga s a),sub_sq_comm (gc s a _)]
lemma oC_o (s) (P : ∀ i<21, 0<bil (oC s i) (oC s i) (gS s)) (n) (hn : n≤21) : ∀ i<n, ∀ j<n, i/11=j/11 → bil (oC s i) (oC s j) (gS s)=if i=j then 1 else 0 := by
  have sy (f g) : bil f g (gS s)=bil g f (gS s) := by rw [bil,sum_comm]; /-> ⊢ ∑ y ∈ range NG, ∑ x ∈ range NG, f x * g y * gS s x y = bil g f (gS s) -/ exact sum_congr rfl fun _ _ => sum_congr rfl fun _ _ => by rw [gS_s]; /-> x✝² : x✝³ ∈ range NG;  x✝ : x✝¹ ∈ range NG  ⊢ f x✝¹ * g x✝³ * gS s x✝³ x✝¹ = g x✝³ * f x✝¹ * gS s x✝³ x✝¹ -/ ring
  induction n with
  --> hn : 0 ≤ 21
  --> ⊢ ∀ i < 0, ∀ j < 0, i / 11 = j / 11 → bil (oC s i) (oC s j) (gS s) = if i = j then 1 else 0
  | zero => simp
  | succ n ih =>
    --> ih : n ≤ 21 → ∀ i < n, ∀ j < n, i / 11 = j / 11 → bil (oC s i) (oC s j) (gS s) = if i = j then 1 else 0
    --> hn : n + 1 ≤ 21
    --> ⊢ ∀ i < n + 1, ∀ j < n + 1, i / 11 = j / 11 → bil (oC s i) (oC s j) (gS s) = if i = j then 1 else 0
    have ih := ih (by omega)
    --> ih : ∀ i < n, ∀ j < n, i / 11 = j / 11 → bil (oC s i) (oC s j) (gS s) = if i = j then 1 else 0
    have e (g : ℕ→ℝ) : ∑ b∈range NG, sc s n b*g b=bil (c0 s n) g (gS s) := by
      simp only [sc,sum_mul,bil]; rw [sum_comm]; /-> ⊢ ∑ y ∈ range NG, ∑ x ∈ range NG, c0 s n y * gS s y x * g x = ∑ a ∈ range NG, ∑ b ∈ range NG, c0 s n a * g b * gS s a b -/ exact sum_congr rfl fun _ _ => sum_congr rfl fun _ _ => by ring
    let p (j) := if n/11=j/11 then bil (c0 s n) (oC s j) (gS s) else 0
    obtain ⟨D,hD⟩ : ∃ D, D=bil (c0 s n) (c0 s n) (gS s)-∑ j∈range n, p j^2 := ⟨_,rfl⟩
    have c (a) : oC s n a=(c0 s n a-∑ j∈range n, p j*oC s j a)/√D := by rw [oC]; /-> ⊢ (c0 s n a - ∑ j ∈ range n, (if n / 11 = j / 11 then ∑ b ∈ range NG, sc s n b * oC s j b else 0) * oC s j a) / √(∑ b ∈ range NG, sc s n b * c0 s n b - ∑ j ∈ range n, (if n / 11 = j / 11 then ∑ b ∈ range NG, sc s n b * oC s j b else 0) ^ 2) = … -/ simp only [e,hD,p]
    have L (g) : bil (oC s n) g (gS s)=(bil (c0 s n) g (gS s)-∑ j∈range n, p j*bil (oC s j) g (gS s))/√D := by
      simp only [bil,c,div_mul_eq_mul_div,←sum_div,sub_mul,sum_sub_distrib,sum_mul,mul_sum,mul_assoc,sum_comm (t := range n)]
    have O (j) (h : j<n) (k : n/11=j/11) : bil (oC s n) (oC s j) (gS s)=0 := by
      rw [L,sum_eq_single_of_mem j (mem_range.2 h),ih j h j h rfl]; /-> ⊢ (bil (c0 s n) (oC s j) (gS s) - p j * if j = j then 1 else 0) / √D = 0 -/ simp [p,k]
      --> ⊢ ∀ b ∈ range n, b ≠ j → p b * bil (oC s b) (oC s j) (gS s) = 0
      intro i a b; simp only [p]; split_ifs; simp [ih i (mem_range.1 a) j h (by omega),b]; /-> i : ℕ;  a : i ∈ range n;  b : i ≠ j;  h✝ : ¬n / 11 = i / 11  ⊢ 0 * bil (oC s i) (oC s j) (gS s) = 0 -/ simp
    have N : bil (oC s n) (oC s n) (gS s)=D/√D/√D := by
      rw [L,sum_eq_zero fun j h => by simp only [p]; split_ifs with k; rw [sy (oC s j),O j (mem_range.1 h) k,mul_zero]; simp,sub_zero,sy,L]
      --> ⊢ (bil (c0 s n) (c0 s n) (gS s) - ∑ j ∈ range n, p j * bil (oC s j) (c0 s n) (gS s)) / √D / √D = D / √D / √D
      congr 2; rw [hD]; congr 1; /-> ⊢ ∑ j ∈ range n, p j * bil (oC s j) (c0 s n) (gS s) = ∑ j ∈ range n, p j ^ 2 -/ exact sum_congr rfl fun j _ => by rw [sy]; simp only [p]; /-> j : ℕ;  x✝ : j ∈ range n  ⊢ (if n / 11 = j / 11 then bil (c0 s n) (oC s j) (gS s) else 0) * bil (c0 s n) (oC s j) (gS s) = (if n / 11 = j / 11 then bil (c0 s n) (oC s j) (gS s) else 0) ^ 2 -/ split_ifs <;> ring
    have := P n (by omega); rw [N,div_sqrt] at this; rw [div_sqrt,div_self (fun h => by simp [h] at this)] at N
    --> N : bil (oC s n) (oC s n) (gS s) = 1;  this : 0 < √D / √D
    intro i a j b k
    --> i : ℕ;  a : i < n + 1;  j : ℕ;  b : j < n + 1;  k : i / 11 = j / 11
    rcases Nat.lt_succ_iff_lt_or_eq.1 a with a|a <;> rcases Nat.lt_succ_iff_lt_or_eq.1 b with b|b
    --> a : i < n;  b : j < n
    · exact ih i a j b k
    --> a : i < n;  b : j = n
    · rw [b,sy,O i a (by omega),if_neg a.ne]
    --> a : i = n;  b : j < n
    · rw [a,O j b (by omega),if_neg b.ne']
    --> a : i = n;  b : j = n
    · simp [a,b,N]
lemma half_s (n) (F : ℕ→ℕ→ℝ) : ∑ a∈range n, ∑ b∈range n, F a b=∑ a∈range n, ∑ b∈range (a+1), (if a=b then 0.5 else 1)*(F a b+F b a) := by
  induction n with
  | zero => simp
  | succ n h =>
    symm; rw [sum_range_succ,←h,sum_range_succ,sum_congr (s₁ := range n) (f := fun b => (if n=b then 0.5 else 1)*(F n b+F b n)) rfl fun b k => by rw [if_neg (mem_range.1 k).ne',one_mul]]
    simp [sum_range_succ,sum_add_distrib]; ring
lemma upper {s} (hs : s<2) (A : ∀ a<NG, 0<ga s a) (P : ∀ i<21, 0<bil (oC s i) (oC s i) (gS s)) {U} (lt : EU s+nuclearRepulsion (nuc s)<U) :
    ∃ f, (molecule 21 11 (nuc s)).IsState f ∧ (molecule 21 11 (nuc s)).energy f<U := by
  let g (a) := gs (ga s a) (vec3 (gc s a))
  have pp {a b} (p : a<NG) (q : b<NG) : 0<gp s a b := add_pos (A a p) (A b q)
  have eS (a b) : gS s a b=ovl (ga s a) (ga s b) (‖vec3 (gc s a)-vec3 (gc s b)‖^2) := by rw [vec3_d]; /-> ⊢ gS s a b = ovl (ga s a) (ga s b) (∑ k ∈ range 3, (gc s a k - gc s b k) ^ 2) -/ rfl
  have W {a b} (p : a<NG) (q : b<NG) {w : Space→ℝ} {v} (h : HI (fun y => w y*gs (gp s a b) (vec3 (gP s a b)) y) (√(π/gp s a b)^3*v)) : HI (fun y => w y*(g a y*g b y)) (gS s a b*v) := by
    refine (h.mul (exp (-gm s a b*gd s a b))).cg (fun y => ?_) (mul_assoc _ _ _)
    --> y : Space
    --> ⊢ w y * (g a y * g b y) = rexp (-gm s a b * gd s a b) * (w y * gs (gp s a b) (vec3 (gP s a b)) y)
    rw [gs_m (pp p q),vec3_d,mul_left_comm]; congr 3; ext i; /-> i : Fin 3  ⊢ ((ga s a + ga s b)⁻¹ • (ga s a • vec3 (gc s a) + ga s b • vec3 (gc s b))).ofLp i = (vec3 (gP s a b)).ofLp i -/ fin_cases i <;> simp [vec3,gP,gp] <;> ring
  have V {a b} (p : a<NG) (q : b<NG) (c) := W p q (gs_v (pp p q) _ c)
  --> V : ∀ {a b : ℕ}, a < NG → b < NG → ∀ (c : Space), HI (fun y => 1 / ‖y - c‖ * (g a y * g b y)) (gS s a b * bo (gp s a b) (‖vec3 (gP s a b) - c‖ ^ 2))
  let φ (i : Fin 21) (y) := ∑ a∈range NG, oC s i a*g a y
  have D (i y v) : fderiv ℝ (φ i) y v=∑ a∈range NG, oC s i a*fderiv ℝ (g a) y v := by
    have : fderiv ℝ (φ i) y=_ := (HasFDerivAt.fun_sum fun a _ => (((gs_c _ _).differentiable (by simp) y).hasFDerivAt (f := g a)).const_mul (oC s i a)).fderiv
    --> this : fderiv ℝ (φ i) y = ∑ i_1 ∈ range NG, oC s (↑i) i_1 • fderiv ℝ (g i_1) y
    simp [this]
  have dT_e (a b) : dT s a b=∑ i : Fin 21, oC s i a*oC s i b := by
    simp only [dT,dm,←sum_add_distrib]; rw [sum_range]; refine sum_congr rfl fun i _ => ?_; /-> i : Fin 21;  x✝ : i ∈ univ  ⊢ ((if ↑i / 11 = 0 then oC s (↑i) a * oC s (↑i) b else 0) + if ↑i / 11 = 1 then oC s (↑i) a * oC s (↑i) b else 0) = oC s (↑i) a * oC s (↑i) b -/ split_ifs <;> first | omega | simp
  refine slater _ (φ := φ) (fun i => by fun_prop) (fun i => .sum _ fun a h => (Bd.const _).mul (gs_b (A a (mem_range.1 h)) _))
    (fun i j => bil_HI1 _ _ fun a p b q => (gs_o (pp p q) _ _).cg (fun _ => rfl) (eS a b)) (fun i j h => by simpa only [Fin.val_inj] using oC_o s P 21 le_rfl i i.2 j j.2 h)
    (fun k i j => (bil_HI1 (oC s i) (oC s j) fun a p b q => gs_t (pp p q) (vec3 (gc s a)) (vec3 (gc s b)) k).cg (fun y => by rw [D,D]) rfl)
    (fun i j => bil_HI _ _ fun a p b q => (HI.sum (range 3) fun n _ => (V p q ((s*nS n*nR n)•ev 2)).mul (nZ n)).cg (fun y => by simp only [Vn_eq hs,sum_mul,mul_assoc]) rfl)
    (M := fun i j k l => bil (oC s i) (oC s j) fun a b => bil (oC s k) (oC s l) (eri s a b)) (fun i j k l => ?_) (lt_of_eq_of_lt ?_ lt)
  --> i j k l : Fin 21
  --> ⊢ HI (fun z => (∫ (y : Space), 1 / ‖y - z‖ * (φ i y * φ j y)) * (φ k z * φ l z)) (bil (oC s ↑i) (oC s ↑j) fun a b => bil (oC s ↑k) (oC s ↑l) (eri s a b))
  · refine (HI.sum _ fun a p => .sum _ fun b q => (bil_HI (oC s k) (oC s l) (u := g) (M := eri s a b) (w := fun z => gS s a b*bo (gp s a b) (‖vec3 (gP s a b)-z‖^2)) fun c u d v =>
      ((W u v (gs_e (pp (mem_range.1 p) (mem_range.1 q)) (pp u v) _ _)).mul (gS s a b)).cg (fun _ => mul_assoc _ _ _) (by rw [vec3_d,eri,mul_assoc])).mul _).cg (fun z => ?_) rfl
    --> z : Space
    --> ⊢ … = ∑ i_1 ∈ range NG, ∑ i_2 ∈ range NG, oC s (↑i) i_1 * oC s (↑j) i_2 * (gS s i_1 i_2 * bo (gp s i_1 i_2) (‖vec3 (gP s i_1 i_2) - z‖ ^ 2) * ((∑ a ∈ range NG, oC s (↑k) a * g a z) * ∑ a ∈ range NG, oC s (↑l) a * g a z))
    rw [(bil_HI (oC s i) (oC s j) fun a p b q => V p q z).2,bil,sum_mul]; refine sum_congr rfl fun _ _ => ?_
    --> x✝ : x✝¹ ∈ range NG
    --> ⊢ (∑ b ∈ range NG, oC s (↑i) x✝¹ * oC s (↑j) b * (gS s x✝¹ b * bo (gp s x✝¹ b) (‖vec3 (gP s x✝¹ b) - z‖ ^ 2))) * (φ k z * φ l z) = ∑ i_1 ∈ range NG, oC s (↑i) x✝¹ * oC s (↑j) i_1 * (gS s x✝¹ i_1 * bo (gp s x✝¹ i_1) (‖vec3 (gP s x✝¹ i_1) - z‖ ^ 2) * …)
    rw [sum_mul]; /-> ⊢ ∑ i_1 ∈ range NG, oC s (↑i) x✝¹ * oC s (↑j) i_1 * (gS s x✝¹ i_1 * …) * (φ k z * φ l z) = ∑ i_1 ∈ range NG, oC s (↑i) x✝¹ * oC s (↑j) i_1 * (gS s x✝¹ i_1 * bo (gp s x✝¹ i_1) (‖vec3 (gP s x✝¹ i_1) - z‖ ^ 2) * …) -/ exact sum_congr rfl fun _ _ => mul_assoc _ _ _
  rw [EU]; refine congrArg (·+_) (congrArg₂ (·+·/2) ?_ ?_)
  · simp only [dT_e,sum_mul,sum_comm (t := (univ : Finset (Fin 21)))]; refine sum_congr rfl fun i _ => ?_
    --> i : Fin 21;  x✝ : i ∈ univ  ⊢ (long)
    simp only [bil,sum_comm (s := (univ : Finset (Fin 3))),mul_sum (range NG),←sum_sub_distrib,←eS]
    refine sum_congr rfl fun a _ => sum_congr rfl fun b _ => ?_
    --> a : ℕ;  x✝¹ : a ∈ range NG;  b : ℕ;  x✝ : b ∈ range NG
    --> ⊢ 1 / 2 * ∑ x, oC s (↑i) a * oC s (↑i) b * (gS s a b * (2 * (ga s a * ga s b / (ga s a + ga s b)) * (1 - 2 * (ga s a * ga s b / (ga s a + ga s b)) * ((vec3 (gc s a)).ofLp x - (vec3 (gc s b)).ofLp x) ^ 2))) - oC s (↑i) a * oC s (↑i) b * ∑ i ∈ range 3, nZ i * (gS s a b * bo (gp s a b) (‖vec3 (gP s a b) - (↑s * nS i * nR i) • ev 2‖ ^ 2)) = oC s (↑i) a * oC s (↑i) b * gH s a b
    simp [Fin.sum_univ_three,gH,ns3,vec3,ev,sum_range_succ,gm,gd,gp]; ring
  --> ⊢ ∑ i, ∑ j, ((bil (oC s ↑i) (oC s ↑i) fun a b => bil (oC s ↑j) (oC s ↑j) (eri s a b)) - if ↑i / 11 = ↑j / 11 then bil (oC s ↑i) (oC s ↑j) fun a b => bil (oC s ↑j) (oC s ↑i) (eri s a b) else 0) = ∑ a ∈ range NG, ∑ b ∈ range (a + 1), ↑(if a = b then 1 else 2) * ∑ c ∈ range NG, ∑ d ∈ range (c + 1), (if c = d then 0.5 else 1) * ((d2 s a b c d + d2 s a b d c) * eri s a b c d)
  have d2_e (a b c d) : d2 s a b c d=∑ i : Fin 21, ∑ j : Fin 21, (oC s i a*oC s i b*(oC s j c*oC s j d)-if i.val/11=j.val/11 then oC s i a*oC s i d*(oC s j b*oC s j c) else 0) := by
    simp only [d2,dT_e,dm,sum_range (n := 21),sum_range_succ _ 1,sum_range_one,sum_mul_sum,←sum_add_distrib,←sum_sub_distrib]
    --> ⊢ ∑ x, ∑ x_1, (oC s (↑x) a * oC s (↑x) b * (oC s (↑x_1) c * oC s (↑x_1) d) - (((if ↑x / 11 = 0 then oC s (↑x) a * oC s (↑x) d else 0) * if ↑x_1 / 11 = 0 then oC s (↑x_1) b * oC s (↑x_1) c else 0) + (if ↑x / 11 = 1 then oC s (↑x) a * oC s (↑x) d else 0) * if ↑x_1 / 11 = 1 then oC s (↑x_1) b * oC s (↑x_1) c else 0)) = …
    refine sum_congr rfl fun i _ => sum_congr rfl fun j _ => ?_; /-> i : Fin 21;  x✝¹ : i ∈ univ;  j : Fin 21;  x✝ : j ∈ univ  ⊢ … - (((if ↑i / 11 = 0 then oC s (↑i) a * oC s (↑i) d else 0) * if ↑j / 11 = 0 then oC s (↑j) b * oC s (↑j) c else 0) + (if ↑i / 11 = 1 then oC s (↑i) a * oC s (↑i) d else 0) * if ↑j / 11 = 1 then oC s (↑j) b * oC s (↑j) c else 0) = oC s (↑i) a * oC s (↑i) b * (oC s (↑j) c * oC s (↑j) d) - … -/ split_ifs <;> first | omega | simp
  trans ∑ a∈range NG, ∑ b∈range NG, ∑ c∈range NG, ∑ d∈range NG, d2 s a b c d*eri s a b c d
  --> ⊢ … = ∑ a ∈ range NG, ∑ b ∈ range NG, ∑ c ∈ range NG, ∑ d ∈ range NG, d2 s a b c d * eri s a b c d
  · simp only [d2_e,sum_mul,sum_comm (s := range NG) (t := (univ : Finset (Fin 21)))]; refine sum_congr rfl fun i _ => sum_congr rfl fun j _ => ?_
    --> i : Fin 21;  x✝¹ : i ∈ univ;  j : Fin 21;  x✝ : j ∈ univ
    --> ⊢ … = ∑ x ∈ range NG, ∑ x_1 ∈ range NG, ∑ x_2 ∈ range NG, ∑ x_3 ∈ range NG, (oC s (↑i) x * oC s (↑i) x_1 * (oC s (↑j) x_2 * oC s (↑j) x_3) - if ↑i / 11 = ↑j / 11 then oC s (↑i) x * oC s (↑i) x_3 * (oC s (↑j) x_1 * oC s (↑j) x_2) else 0) * eri s x x_1 x_2 x_3
    split_ifs <;> simp only [bil,mul_sum,←sum_sub_distrib,sub_zero] <;> (repeat refine sum_congr rfl fun _ _ => ?_) <;> ring
  --> ⊢ ∑ a ∈ range NG, ∑ b ∈ range NG, ∑ c ∈ range NG, ∑ d ∈ range NG, d2 s a b c d * eri s a b c d = …
  rw [half_s]; refine sum_congr rfl fun a _ => sum_congr rfl fun b _ => ?_
  --> a : ℕ;  x✝¹ : a ∈ range NG;  b : ℕ;  x✝ : b ∈ range (a + 1)
  --> ⊢ (if a = b then 0.5 else 1) * (… + ∑ c ∈ range NG, ∑ d ∈ range NG, d2 s b a c d * eri s b a c d) = …
  rw [half_s,half_s]; simp only [←sum_add_distrib,mul_sum]; refine sum_congr rfl fun c _ => sum_congr rfl fun d _ => ?_
  --> c : ℕ;  x✝¹ : c ∈ range NG;  d : ℕ;  x✝ : d ∈ range (c + 1)
  --> ⊢ (if a = b then 0.5 else 1) * ((if c = d then 0.5 else 1) * (d2 s a b c d * eri s a b c d + d2 s a b d c * eri s a b d c) + (if c = d then 0.5 else 1) * (d2 s b a c d * eri s b a c d + d2 s b a d c * eri s b a d c)) = ↑(if a = b then 1 else 2) * ((if c = d then 0.5 else 1) * …)
  have t (a b) : dT s a b=dT s b a := by simp only [dT_e,mul_comm]
  simp only [eri,gS_s s b,gp_s s b,gP_s s b,gS_s s d,gp_s s d,gP_s s d,d2,t b,sum_range_succ _ 1,sum_range_one]; split_ifs <;> push_cast <;> ring
end
noncomputable section
open MeasureTheory Finset Numerics
open scoped RealInnerProductSpace
def rho (t c : ℝ) := √((1-t)^2+2*t*max 0 (1-c))
def f1 (t c : ℝ) := t/(1-t*min c 1+rho t c)
def f3 (t c : ℝ) := f1 t c-t/2-t^2*c/2
def R3 (t c : ℝ) := 1/rho t c-1-t*c-t^2*PL 2 c
lemma av_d {F f : ℝ→ℝ} (h : ∀ t∈Set.Icc (-1) 1, HasDerivAt F (f t) t) (c : Continuous f) : av f=(F 1-F (-1))/2 := by
  rw [av,intervalIntegral.integral_eq_sub_of_hasDerivAt (f := F) (by simpa using h) (c.intervalIntegrable _ _)]
lemma av_p (a b c d e f g : ℝ) {q} (h : ∀ t, q t=a+b*t+c*t^2+d*t^3+e*t^4+f*t^5+g*t^6) : av q=a+c/3+e/5+g/7 := by
  rw [funext h,av]; simp (disch := exact Continuous.intervalIntegrable (by fun_prop) _ _) only [intervalIntegral.integral_add,intervalIntegral.integral_const_mul]
  --> ⊢ (((((((∫ (x : ℝ) in -1..1, a) + ∫ (x : ℝ) in -1..1, b * x) + c * ∫ (x : ℝ) in -1..1, x ^ 2) + d * ∫ (x : ℝ) in -1..1, x ^ 3) + e * ∫ (x : ℝ) in -1..1, x ^ 4) + f * ∫ (x : ℝ) in -1..1, x ^ 5) + g * ∫ (x : ℝ) in -1..1, x ^ 6) / 2 = a + c / 3 + e / 5 + g / 7
  rw [intervalIntegral.integral_const_mul b fun x => x]; norm_num; /-> ⊢ (2 * a + c * (2 / 3) + e * (2 / 5) + g * (2 / 7)) / 2 = a + c / 3 + e / 5 + g / 7 -/ ring
section
variable {t : ℝ} (t0 : 0<t) (t1 : t<1)
include t0 t1
lemma rho_p (c) : 0<rho t c := by have := sub_pos.2 t1; unfold rho; /-> this : 0 < 1 - t  ⊢ 0 < √((1 - t) ^ 2 + 2 * t * max 0 (1 - c)) -/ positivity
lemma rho_s {c} (h : c≤1) : rho t c^2=1+t^2-2*t*c := by rw [rho,Real.sq_sqrt (by positivity),max_eq_right (by linarith)]; /-> ⊢ (1 - t) ^ 2 + 2 * t * (1 - c) = 1 + t ^ 2 - 2 * t * c -/ ring
omit t0 t1 in
lemma rho_e {c} (h : c≤1) : √((1-t)^2+2*t*(1-c))=rho t c := by rw [rho,max_eq_right (by linarith)]
lemma den_p {c} (h : c≤1) : 0<1-t*c+rho t c := by nlinarith [rho_p t0 t1 c]
lemma f1_c : Continuous (f1 t) := continuous_const.div (by unfold rho; fun_prop) fun c => by nlinarith [rho_p t0 t1 c,min_le_right c 1]
lemma f3_c : Continuous (f3 t) := by have := f1_c t0 t1; unfold f3; /-> this : Continuous (f1 t)  ⊢ Continuous fun c => f1 t c - t / 2 - t ^ 2 * c / 2 -/ fun_prop
lemma ir_c : Continuous fun c => 1/rho t c := continuous_const.div (by unfold rho; fun_prop) fun c => (rho_p t0 t1 c).ne'
lemma R3_c : Continuous (R3 t) := (((ir_c t0 t1).sub continuous_const).sub (by fun_prop)).sub (by fun_prop)
lemma rho_d {c} (h : c≤1) : HasDerivAt (fun c => √((1-t)^2+2*t*(1-c))) (-t/rho t c) c := by
  refine (((((hasDerivAt_id' c).const_sub 1).const_mul (2*t)).const_add _).sqrt (by nlinarith)).congr_deriv ?_
  --> ⊢ 2 * t * -1 / (2 * √((1 - t) ^ 2 + 2 * t * (1 - c))) = -t / rho t c
  rw [rho_e h]; /-> ⊢ 2 * t * -1 / (2 * rho t c) = -t / rho t c -/ ring
lemma R3_div (a:S2) {g : Space→ℝ} (k : C1 g) : sI (fun x => R3 t (dt a x)*g x)=sI fun x => f3 t (dt a x)*⟪tg g x,a.1⟫ := by
  have := sI_div a (q := fun c => t/(1-t*c+√((1-t)^2+2*t*(1-c)))-t/2-t^2*c/2) (d := fun c => f1 t c^2*(1+1/rho t c)-t^2/2) (fun c h => by
    --> c : ℝ;  h : c ∈ Set.Icc (-1) 1
    --> ⊢ HasDerivAt (fun c => t / (1 - t * c + √((1 - t) ^ 2 + 2 * t * (1 - c))) - t / 2 - t ^ 2 * c / 2) (f1 t c ^ 2 * (1 + 1 / rho t c) - t ^ 2 / 2) c
    refine ((((hasDerivAt_const c t).fun_div ((((hasDerivAt_id' c).const_mul t).const_sub 1).fun_add (rho_d t0 t1 h.2)) (by rw [rho_e h.2]; exact (den_p t0 t1 h.2).ne')).sub_const _).fun_sub (((hasDerivAt_id' c).const_mul _).div_const 2)).congr_deriv ?_
    --> ⊢ (0 * … - t * (-(t * 1) + -t / rho t c)) / (1 - t * c + √((1 - t) ^ 2 + 2 * t * (1 - c))) ^ 2 - t ^ 2 * 1 / 2 = f1 t c ^ 2 * (1 + 1 / rho t c) - t ^ 2 / 2
    simp only [rho_e h.2,f1,min_eq_left h.2,div_pow]; ring) ((((f1_c t0 t1).pow 2).mul (continuous_const.add (ir_c t0 t1))).sub continuous_const) k
  --> this : (sI fun x => (t / (1 - t * dt a x + √((1 - t) ^ 2 + 2 * t * (1 - dt a x))) - t / 2 - t ^ 2 * dt a x / 2) * ⟪tg g x, ↑a⟫) = sI fun x => (2 * dt a x * (t / (1 - t * dt a x + √((1 - t) ^ 2 + 2 * t * (1 - dt a x))) - t / 2 - t ^ 2 * dt a x / 2) - (1 - dt a x ^ 2) * (f1 t (dt a x) ^ 2 * (1 + 1 / rho t (dt a x)) - t ^ 2 / 2)) * g ↑x
  simp only [rho_e (dt_mem _ _).2,f3,f1,min_eq_left (dt_mem _ _).2] at this ⊢
  --> this : (sI fun x => (t / (1 - t * dt a x + rho t (dt a x)) - t / 2 - t ^ 2 * dt a x / 2) * ⟪tg g x, ↑a⟫) = sI fun x => (2 * dt a x * (t / (1 - t * dt a x + rho t (dt a x)) - t / 2 - t ^ 2 * dt a x / 2) - (1 - dt a x ^ 2) * ((t / (1 - t * dt a x + rho t (dt a x))) ^ 2 * (1 + 1 / rho t (dt a x)) - t ^ 2 / 2)) * g ↑x
  --> ⊢ (sI fun x => R3 t (dt a x) * g ↑x) = sI fun x => (t / (1 - t * dt a x + rho t (dt a x)) - t / 2 - t ^ 2 * dt a x / 2) * ⟪tg g x, ↑a⟫
  rw [this]; refine sI_eq _ fun x => ?_; congr 1
  --> x : ↑S2
  --> ⊢ R3 t (dt a x) = 2 * dt a x * … - (1 - dt a x ^ 2) * ((t / (1 - t * dt a x + rho t (dt a x))) ^ 2 * (1 + 1 / rho t (dt a x)) - t ^ 2 / 2)
  have h := (dt_mem a x).2; generalize dt a x=c at *
  --> c : ℝ;  h : c ≤ 1
  --> ⊢ R3 t c = 2 * c * (t / (1 - t * c + rho t c) - t / 2 - t ^ 2 * c / 2) - (1 - c ^ 2) * ((t / (1 - t * c + rho t c)) ^ 2 * (1 + 1 / rho t c) - t ^ 2 / 2)
  have := rho_p t0 t1 c; have := den_p t0 t1 h; have e := rho_s t0 t1 h
  --> this✝ : 0 < rho t c;  this : 0 < 1 - t * c + rho t c;  e : rho t c ^ 2 = 1 + t ^ 2 - 2 * t * c
  rw [R3,PL2]; field_simp; /-> ⊢ ((1 - rho t c - rho t c * t * c) * 2 - rho t c * t ^ 2 * (c ^ 2 * 3 - 1)) * (1 - t * c + rho t c) ^ 2 = t * (rho t c * c * 2 * (1 - t * c + rho t c) * (2 - (1 - t * c + rho t c) - t * c * (1 - t * c + rho t c)) - t * (1 - c ^ 2) * (2 * (rho t c + 1) - rho t c * (1 - t * c + rho t c) ^ 2)) -/ grind
lemma R3_av {l} (h : l<3) : av (fun c => R3 t c*PL l c)=0 := by
  have K (a b e p q u v w : ℝ) (H : ∀ c r, r≠0 → r^2=1+t^2-2*t*c → -t/r*(a+b*c+e*c^2)+r*(b+2*e*c)-(p+q*c+u*c^2+v*c^3+w*c^4)=(1/r-1-t*c-t^2*PL 2 c)*PL l c)
      (Z : (1-t)*(a+b+e)-(1+t)*(a-b+e)=2*(p+u/3+w/5)) : av (fun c => R3 t c*PL l c)=0 := by
    rw [av_d (F := fun c => √((1-t)^2+2*t*(1-c))*(a+b*c+e*c^2)-(p*c+q/2*c^2+u/3*c^3+v/4*c^4+w/5*c^5)) _ ((R3_c t0 t1).fun_mul (PL_c l))]
    --> ⊢ (√((1 - t) ^ 2 + 2 * t * (1 - 1)) * (a + b * 1 + e * 1 ^ 2) - (p * 1 + q / 2 * 1 ^ 2 + u / 3 * 1 ^ 3 + v / 4 * 1 ^ 4 + w / 5 * 1 ^ 5) - (√((1 - t) ^ 2 + 2 * t * (1 - -1)) * (a + b * -1 + e * (-1) ^ 2) - (p * -1 + q / 2 * (-1) ^ 2 + u / 3 * (-1) ^ 3 + v / 4 * (-1) ^ 4 + w / 5 * (-1) ^ 5))) / 2 = 0
    · rw [show (1-t)^2+2*t*(1-1)=(1-t)^2 by ring,show (1-t)^2+2*t*(1- -1)=(1+t)^2 by ring,Real.sqrt_sq (by linarith),Real.sqrt_sq (by linarith)]; /-> ⊢ ((1 - t) * (a + b * 1 + e * 1 ^ 2) - … - ((1 + t) * (a + b * -1 + e * (-1) ^ 2) - …)) / 2 = 0 -/ linarith
    --> ⊢ ∀ t_1 ∈ Set.Icc (-1) 1, HasDerivAt (fun c => √((1 - t) ^ 2 + 2 * t * (1 - c)) * (a + b * c + e * c ^ 2) - (p * c + q / 2 * c ^ 2 + u / 3 * c ^ 3 + v / 4 * c ^ 4 + w / 5 * c ^ 5)) (R3 t t_1 * PL l t_1) t_1
    · intro c h; have P (n) (a:ℝ) := (hasDerivAt_pow n c).const_mul a; have I (a:ℝ) := (hasDerivAt_id' c).const_mul a
      --> c : ℝ;  h : c ∈ Set.Icc (-1) 1
      --> P : ∀ (n : ℕ) (a : ℝ), HasDerivAt (fun y => a * y ^ n) (a * (↑n * c ^ (n - 1))) c
      --> I : ∀ (a : ℝ), HasDerivAt (fun y => a * y) (a * 1) c  ⊢ HasDerivAt … (R3 t c * PL l c) c
      refine (((rho_d t0 t1 h.2).fun_mul (((I b).const_add a).fun_add (P 2 e))).fun_sub (((((I p).fun_add (P 2 _)).fun_add (P 3 _)).fun_add (P 4 _)).fun_add (P 5 _))).congr_deriv ?_
      --> ⊢ -t / rho t c * (a + b * c + e * c ^ 2) + √((1 - t) ^ 2 + 2 * t * (1 - c)) * (b * 1 + e * (↑2 * c ^ (2 - 1))) - (p * 1 + q / 2 * (↑2 * c ^ (2 - 1)) + u / 3 * (↑3 * c ^ (3 - 1)) + v / 4 * (↑4 * c ^ (4 - 1)) + w / 5 * (↑5 * c ^ (5 - 1))) = R3 t c * PL l c
      rw [R3,←H c _ (rho_p t0 t1 c).ne' (rho_s t0 t1 h.2),rho_e h.2]; norm_num; /-> ⊢ … + rho t c * (b + e * (2 * c)) - (p + q / 2 * (2 * c) + u / 3 * (3 * c ^ 2) + v / 4 * (4 * c ^ 3) + w / 5 * (5 * c ^ 4)) = -t / rho t c * (a + b * c + e * c ^ 2) + rho t c * (b + 2 * e * c) - (p + q * c + u * c ^ 2 + v * c ^ 3 + w * c ^ 4) -/ ring
  interval_cases l
  --> h : 0 < 3
  --> K : ∀ (a b e p q u v w : ℝ), (∀ (c r : ℝ), r ≠ 0 → r ^ 2 = 1 + t ^ 2 - 2 * t * c → … = … * PL 0 c) → … → (av fun c => R3 t c * PL 0 c) = 0
  --> ⊢ (av fun c => R3 t c * PL 0 c) = 0
  on_goal 1 => apply K (-1/t) 0 0 (1-t^2/2) t (3/2*t^2) 0 0
  on_goal 3 => apply K (-(1+t^2)/(3*t^2)) (-1/(3*t)) 0 0 (1-t^2/2) t (3/2*t^2) 0
  on_goal 5 => apply K (1/(2*t)-(1+t^2)^2/(5*t^3)) (-(1+t^2)/(5*t^2)) (-3/(10*t)) (t^2/4-1/2) (-t/2) (3/2-3/2*t^2) (3/2*t) (9/4*t^2)
  --> ⊢ ∀ (c r : ℝ), r ≠ 0 → r ^ 2 = 1 + t ^ 2 - 2 * t * c → -t / r * (-1 / t + 0 * c + 0 * c ^ 2) + r * (0 + 2 * 0 * c) - (1 - t ^ 2 / 2 + t * c + 3 / 2 * t ^ 2 * c ^ 2 + 0 * c ^ 3 + 0 * c ^ 4) = (1 / r - 1 - t * c - t ^ 2 * PL 2 c) * PL 0 c
  all_goals (intros; (try simp only [PL0,PL1,PL2]); field_simp; grind)
lemma F3_bd {c x y a b : ℝ} (h0 : -1≤x) (h1 : x≤c) (h2 : c≤y) (h3 : y≤1) (a0 : 0≤a) (ha : a≤t) (hb : t≤b) (b1 : b≤1) {m M r : ℝ} (m0 : 0 < m) (m1 : m ≤ r) (m2 : r ≤ M) :
    «GL» a b m M x y≤√(1-c^2)*f3 t c/r ∧ √(1-c^2)*f3 t c/r≤GU a b m M x y := by
  have c1 := h2.trans h3; have c0 := h0.trans h1; have b0 := t0.trans_le hb; have r0 := m0.trans_le m1
  --> c1 : c ≤ 1;  c0 : -1 ≤ c;  b0 : 0 < b;  r0 : 0 < r
  have q0 : Q0 x y≤c^2 := by rw [Q0,←sq_abs c]; gcongr; /-> ⊢ max 0 (max x (-y)) ≤ |c| -/ grind
  have q00 : 0≤Q0 x y := sq_nonneg _
  have q1 : c^2≤Q1 x y := by rcases le_total c 0 with h|h; /-> h : c ≤ 0 -/ exacts [le_max_of_le_left (by nlinarith),le_max_of_le_right (by nlinarith)]
  have q10 := (sq_nonneg c).trans q1
  --> q10 : 0 ≤ Q1 x y
  have mono {a b x y : ℝ} (p : 0≤a) (q : a≤b) (r : b≤1) (s : x≤y) (u : y≤1) : a*den b y≤b*den a x := by
    have b0 := p.trans q
    --> b0 : 0 ≤ b
    have := mul_nonneg (mul_nonneg p b0) (sub_nonneg.2 s)
    --> this : 0 ≤ a * b * (y - x)
    have : a*√((1-b)^2+2*b*(1-y))≤b*√((1-a)^2+2*a*(1-x)) := by
      have := sub_nonneg.2 r; have := sub_nonneg.2 u; have := sub_nonneg.2 (s.trans u)
      --> this✝¹ : 0 ≤ 1 - b;  this✝ : 0 ≤ 1 - y;  this : 0 ≤ 1 - x
      apply le_of_sq_le_sq _ (by positivity); rw [mul_pow,mul_pow,Real.sq_sqrt (by positivity),Real.sq_sqrt (by positivity)]
      --> ⊢ a ^ 2 * ((1 - b) ^ 2 + 2 * b * (1 - y)) ≤ b ^ 2 * ((1 - a) ^ 2 + 2 * a * (1 - x))
      have : a^2*(1-b)^2+2*(a*b*a)*(1-y)≤b^2*(1-a)^2+2*(a*b*b)*(1-x) := by gcongr
      linarith
    unfold den; /-> ⊢ a * (1 - b * y + √((1 - b) ^ 2 + 2 * b * (1 - y))) ≤ b * (1 - a * x + √((1 - a) ^ 2 + 2 * a * (1 - x))) -/ linarith
  have de : den t c=1-t*c+rho t c := by rw [den,rho_e c1]
  have dp := den_p t0 t1 c1; have rs := rho_s t0 t1 c1
  --> dp : 0 < 1 - t * c + rho t c;  rs : rho t c ^ 2 = 1 + t ^ 2 - 2 * t * c
  have ss : √(1-c^2)^2=1-c^2 := Real.sq_sqrt (by nlinarith)
  obtain ⟨F,hF⟩ : ∃ F, F=√(1-c^2)*(t/den t c) := ⟨_,rfl⟩
  have E : √(1-c^2)*f3 t c/r=t^2*c^2*F/r-t*(1-t+t*(1+c))*√(1-c^2)*F^2/2/r := by
    rw [hF,mul_pow,ss,f3,f1,min_eq_left c1,de]; generalize √(1-c^2)=s; field_simp; clear * - rs; /-> s : ℝ  ⊢ s * (1 - t * c + rho t c) * (2 - (1 - t * c + rho t c) - t * c * (1 - t * c + rho t c)) = s * t ^ 2 * (c ^ 2 * (1 - t * c + rho t c) * 2 - (1 - t + t * (1 + c)) * (1 - c ^ 2)) -/ grind
  rw [←de] at dp
  --> dp : 0 < den t c
  have Fp : 0≤F := by rw [hF]; /-> ⊢ 0 ≤ √(1 - c ^ 2) * (t / den t c) -/ positivity
  have L0 : 0≤F0 a x y := by unfold F0; /-> ⊢ 0 ≤ √(1 - Q1 x y) * a / max (den a x) 1e-9 -/ positivity
  have L : F0 a x y≤F := by
    rw [F0,hF,mul_div_assoc]; refine mul_le_mul (by gcongr) ?_ (by positivity) (by positivity)
    --> ⊢ a / max (den a x) 1e-9 ≤ t / den t c
    rw [div_le_div_iff₀ (by positivity) dp]; /-> ⊢ a * den t c ≤ t * max (den a x) 1e-9 -/ exact (mono a0 ha t1.le h1 c1).trans (by gcongr; /-> ⊢ den a x ≤ max (den a x) 1e-9 -/ exact le_max_left _ _)
  have U : F≤F1 b x y := by
    have : F≤b := by
      have : √(1-c^2)≤rho t c := le_of_sq_le_sq (by linarith [sq_nonneg (t-c)]) (rho_p t0 t1 c).le
      have : √(1-c^2)≤den t c := by linarith [mul_le_of_le_one_right t0.le c1]
      rw [hF,mul_div_left_comm]; /-> ⊢ t * (√(1 - c ^ 2) / den t c) ≤ b -/ exact (mul_le_of_le_one_right t0.le ((div_le_one dp).2 this)).trans hb
    unfold F1; split_ifs with k; /-> k : y = 1 ∧ 0.999 < b  ⊢ F ≤ b -/ exact this
    --> k : ¬(y = 1 ∧ 0.999 < b)  ⊢ F ≤ min b (√(1 - Q0 x y) * b / den b y)
    refine le_min this ?_
    --> ⊢ F ≤ √(1 - Q0 x y) * b / den b y
    rw [hF,mul_div_assoc]; refine mul_le_mul (by gcongr) ?_ (by positivity) (by positivity)
    --> ⊢ t / den t c ≤ b / den b y
    rw [div_le_div_iff₀ dp]; /-> ⊢ t * den b y ≤ b * den t c -/ exact mono t0.le hb b1 h2 h3
    --> ⊢ 0 < den b y
    refine add_pos_of_pos_of_nonneg ?_ (by positivity)
    --> ⊢ 0 < 1 - b * y
    clear * - k h3 b0 b1
    rcases h3.eq_or_lt with e|e
    --> e : y = 1
    · simp [e] at k ⊢; /-> k : b ≤ 0.999  ⊢ b < 1 -/ linarith
    --> e : y < 1
    · nlinarith
  have U0 := Fp.trans U
  --> U0 : 0 ≤ F1 b x y
  have : 0≤1+x := by linarith
  have : 0≤1+c := by linarith
  have : 0≤1+y := by linarith
  have := sub_nonneg.2 b1; have := sub_pos.2 t1; have := sub_pos.2 (ha.trans_lt t1)
  --> this✝¹ : 0 ≤ 1 - b;  this✝ : 0 < 1 - t;  this : 0 < 1 - a
  rw [E,«GL»,GU]; /-> ⊢ a ^ 2 * Q0 x y * F0 a x y / M - b * (1 - a + b * (1 + y)) * √(1 - Q0 x y) * F1 b x y ^ 2 / 2 / m ≤ t ^ 2 * c ^ 2 * F / r - t * (1 - t + t * (1 + c)) * √(1 - c ^ 2) * F ^ 2 / 2 / r ∧ t ^ 2 * c ^ 2 * F / r - t * (1 - t + t * (1 + c)) * √(1 - c ^ 2) * F ^ 2 / 2 / r ≤ b ^ 2 * Q1 x y * F1 b x y / m - a * (1 - b + a * (1 + x)) * √(1 - Q1 x y) * F0 a x y ^ 2 / 2 / M -/ constructor <;> gcongr
end
abbrev cz (x:S2) := dt ez x
def Dz (g : Space→ℝ) (x:S2) := ⟪tg g x,ez.1⟫
@[fun_prop] lemma Dz_c {g} (h : C1 g) : Continuous (Dz g) := by unfold Dz; /-> ⊢ Continuous fun x => ⟪tg g x, ↑ez⟫ -/ fun_prop
lemma Dz_le (g x) : ∃ d, Dz g x=√(1-dt ez x^2)*d ∧ d^2≤⟪tg g x,tg g x⟫ := by
  have := real_inner_mul_inner_self_le (tg g x) (ez.1-dt ez x•x.1)
  --> this : ⟪tg g x, ↑ez - dt ez x • ↑x⟫ * ⟪tg g x, ↑ez - dt ez x • ↑x⟫ ≤ ⟪tg g x, tg g x⟫ * ⟪↑ez - dt ez x • ↑x, ↑ez - dt ez x • ↑x⟫
  have e : ⟪ez.1-dt ez x•x.1,ez.1-dt ez x•x.1⟫=√(1-dt ez x^2)^2 := by
    rw [Real.sq_sqrt (by obtain ⟨a,b⟩ := dt_mem ez x; nlinarith),real_inner_sub_sub_self]; simp only [real_inner_smul_left,real_inner_smul_right,←dt.eq_1,dt_self]; /-> ⊢ 1 - 2 * (dt ez x * dt ez x) + dt ez x * (dt ez x * 1) = 1 - dt ez x ^ 2 -/ ring
  rw [e] at this; simp only [inner_sub_right,real_inner_smul_right,tg_x,mul_zero,sub_zero] at this
  --> this : ⟪tg g x, ↑ez⟫ * ⟪tg g x, ↑ez⟫ ≤ ⟪tg g x, tg g x⟫ * √(1 - dt ez x ^ 2) ^ 2
  generalize √(1-dt ez x^2)=s at *; unfold Dz
  --> s : ℝ;  e : ⟪↑ez - dt ez x • ↑x, ↑ez - dt ez x • ↑x⟫ = s ^ 2
  --> this : ⟪tg g x, ↑ez⟫ * ⟪tg g x, ↑ez⟫ ≤ ⟪tg g x, tg g x⟫ * s ^ 2
  --> ⊢ ∃ d, ⟪tg g x, ↑ez⟫ = s * d ∧ d ^ 2 ≤ ⟪tg g x, tg g x⟫
  by_cases h : s=0
  --> h : s = 0
  · exact ⟨0,by simp [h] at this ⊢; nlinarith,by simp⟩
  --> h : ¬s = 0
  · exact ⟨⟪tg g x,ez.1⟫/s,by field_simp,by rw [div_pow,div_le_iff₀ (by positivity)]; /-> ⊢ ⟪tg g x, ↑ez⟫ ^ 2 ≤ ⟪tg g x, tg g x⟫ * s ^ 2 -/ linarith⟩
lemma Pr1 {u} (c : Continuous u) : ∃ (k:ℝ) (a:S2), (∀ x:S2, Pr 1 u x=k*dt a x) ∧ nl 1 u=k^2/3 := by
  obtain ⟨v,h⟩ : ∃ v:Space, ∀ x:S2, Pr 1 u x=⟪v,x.1⟫ := ⟨(3:ℝ)•WithLp.toLp 2 fun i => sI fun y => y.1 i*u y,fun x => by
    --> x : ↑S2  ⊢ Pr 1 u ↑x = ⟪3 • WithLp.toLp 2 fun i => sI fun y => (↑y).ofLp i * u ↑y, ↑x⟫
    simp only [Pr_ker 1 c,ZL,PL1,dt,inn3,mul_assoc]; rw [sI_mul]; simp only [add_mul,mul_assoc]; slin; simp; ring⟩
  obtain ⟨k,a,rfl⟩ : ∃ (k:ℝ) (a:S2), v=k•a.1 := by
    by_cases z : v=0; exact ⟨0,ez,by simp [z]⟩; /-> z : ¬v = 0 -/ exact ⟨‖v‖,⟨‖v‖⁻¹•v,by simp [norm_smul,z]⟩,by simp [z]⟩
  simp only [real_inner_smul_left,←dt.eq_1] at h
  --> h : ∀ (x : ↑S2), Pr 1 u ↑x = k * dt a x
  refine ⟨k,a,h,?_⟩
  --> ⊢ nl 1 u = k ^ 2 / 3
  rw [←nl_eq' 1 c]; simp only [ip,h]; rw [arch a fun t => k*t*(k*t),av_p 0 0 (k^2) 0 0 0 0 fun t => by ring]; /-> ⊢ 0 + k ^ 2 / 3 + 0 / 5 + 0 / 7 = k ^ 2 / 3 -/ ring
lemma tg_cg {f g : Space→ℝ} (a : C1 f) (b : C1 g) (h : ∀ x:S2, f x=g x) {l} (e : Eig l f) (k : Eig l g) (x) : tg f x=tg g x := by
  have := (e.sub k).e _ (a.sub b); simp only [ip,h,sub_self,mul_zero,sI_const,en,tg_sub a b] at this
  --> this : (sI fun x => ⟪tg f x - tg g x, tg f x - tg g x⟫) = 0
  exact sub_eq_zero.1 (inner_self_eq_zero.1 (sI_zero (by fun_prop) (fun _ => real_inner_self_nonneg) this x))
lemma amg {a:ℝ} (h : 0<a) (x y : ℝ) : 2*x*y≤x^2/a+a*y^2 := by
  have : 0≤(x-a*y)^2/a := by positivity
  exact sub_nonneg.1 (this.trans_eq (by field_simp; ring))
lemma sI_m2 (c:ℝ) (f : S2→ℝ) : sI (fun x => f x*c)=sI f*c := by simp only [mul_comm _ c,sI_mul]
lemma sphere_bd {u : Space→ℝ} (c : C1 u) {R f : ℝ→ℝ} (cR : Continuous R) (cf : Continuous f) (dv : ∀ g : Space→ℝ, C1 g → sI (fun x => R (dt ez x)*g x)=sI fun x => f (dt ez x)*Dz g x)
    (oR : ∀ l<3, av (fun c => R c*PL l c)=0) {S I IC IS w v W V a b e g : ℝ} (hS : ∀ x, |√(1-dt ez x^2)*f (dt ez x)|≤S) (hI : av (fun c => (√(1-c^2)*f c)^2)≤I)
    (hC : av (fun c => (√(1-c^2)*f c)^2*c^2)≤IC) (hQ : av (fun c => (√(1-c^2)*f c)^2*(1-c^2))≤IS) (hW : |w|≤W) (v0 : 0≤v) (hV : v≤V) (a0 : 0<a) (b0 : 0<b) (e0 : 0<e) (g0 : 0<g) :
    sI (fun x => (w*dt ez x+v*PL 2 (dt ez x)+R (dt ez x))*u x^2)≤
      2*w*ip (Y 0 0) u*(ip (Y 1 0) u/√3)+2*v*ip (Y 0 0) u*(ip (Y 2 0) u/√5)+v*(3*ip (Y 1 0) u^2-nl 1 u)/5+V^2/g*(18*nl 1 u+9*ip (Y 1 0) u^2)/175+(3*IC*ip (Y 1 0) u^2+3/2*IS*(nl 1 u-ip (Y 1 0) u^2))/b
      +I*(ip (Y 0 0) u^2/a+1/2*nl 1 u/b)+W^2/e*nl 1 u+(b+S/3)*en (Hi 2 u) (Hi 2 u)+(6*b+3*S+e+W+V)*ip (Hi 2 u) (Hi 2 u)+a*en (Hi 3 u) (Hi 3 u)+g*ip (Hi 3 u) (Hi 3 u) := by
  obtain ⟨k,A,pk,nk⟩ := Pr1 c.continuous
  --> k : ℝ;  A : ↑S2;  pk : ∀ (x : ↑S2), Pr 1 u ↑x = k * dt A x;  nk : nl 1 u = k ^ 2 / 3
  have S0 := (abs_nonneg _).trans (hS ez); have W0 := (abs_nonneg _).trans hW
  --> S0 : 0 ≤ S;  W0 : 0 ≤ W
  have ep := Pr_e 1 u; have ed := Pr_e 2 u
  --> ep : Eig 1 (Pr 1 u);  ed : Eig 2 (Pr 2 u)
  have ch := Hi_c1 2 c; have c3 := Hi_c1 3 c; have cp := ep.c; have cd := ed.c
  --> ch : C1 (Hi 2 u);  c3 : C1 (Hi 3 u);  cp : C1 (Pr 1 u);  cd : C1 (Pr 2 u)
  have z1 : ip (Y 1 0) u=√3*sI fun x => dt ez x*u x := by simp only [ip,Y_0,mul_assoc,sI_mul]; /-> ⊢ (√(2 * ↑1 + 1) * sI fun x => PL 1 ⟪↑ez, ↑x⟫ * u ↑x) = √3 * sI fun x => dt ez x * u ↑x -/ norm_num [dt]
  have z2 : ip (Y 2 0) u/√5=sI fun x => PL 2 (dt ez x)*u x := by simp only [ip,Y_0,mul_assoc,sI_mul]; /-> ⊢ (√(2 * ↑2 + 1) * sI fun x => PL 2 ⟪↑ez, ↑x⟫ * u ↑x) / √5 = sI fun x => PL 2 (dt ez x) * u ↑x -/ norm_num [dt]
  have z3 : sI (fun x => dt ez x*u x)=k*dt A ez/3 := by rw [←pk,Pr_ker _ c.continuous]; simp only [ZL,PL1,mul_assoc,sI_mul]; /-> ⊢ (sI fun x => dt ez x * u ↑x) = ((2 * ↑1 + 1) * sI fun x => dt ez x * u ↑x) / 3 -/ ring
  have z4 : ip (Y 1 0) u^2=k^2*dt A ez^2/3 := by rw [z1,z3,mul_pow]; norm_num; /-> ⊢ 3 * (k * dt A ez / 3) ^ 2 = k ^ 2 * dt A ez ^ 2 / 3 -/ ring
  have pp (q:ℝ→ℝ) (cq : Continuous q) : sI (fun x => q (dt ez x)*Pr 1 u x^2)=k^2/3*(av q+av (fun t => q t*PL 2 t)*(3*dt A ez^2-1)) := by
    rw [sI_eq (fun x => k^2/3*(q (dt ez x)+2*(q (dt ez x)*PL 2 ⟪A.1,x.1⟫))) fun x => by rw [pk,PL2]; unfold dt; /-> x : ↑S2  ⊢ q ⟪↑ez, ↑x⟫ * (k * ⟪↑A, ↑x⟫) ^ 2 = k ^ 2 / 3 * (q ⟪↑ez, ↑x⟫ + 2 * (q ⟪↑ez, ↑x⟫ * ((3 * ⟪↑A, ↑x⟫ ^ 2 - 1) / 2))) -/ ring]
    --> ⊢ (sI fun x => k ^ 2 / 3 * (q (dt ez x) + 2 * (q (dt ez x) * PL 2 ⟪↑A, ↑x⟫))) = …
    slin; rw [arch ez q,funk (eig_PL 2 A) ez q,PL2,dt]; /-> ⊢ k ^ 2 / 3 * (av q + 2 * ((av fun t => q t * PL 2 t) * ((3 * ⟪↑A, ↑ez⟫ ^ 2 - 1) / 2))) = k ^ 2 / 3 * (av q + (av fun t => q t * PL 2 t) * (3 * ⟪↑A, ↑ez⟫ ^ 2 - 1)) -/ ring
  have par : sI (fun x => PL 2 (dt ez x)*Pr 1 u x*Pr 2 u x)=0 := by
    have n (a x) : dt a (rot (.neg ℝ) x)= -dt a x := by simp [dt,rot]
    have := sI_rot (.neg ℝ) (f := fun x => PL 2 (dt ez x)*Pr 1 u x*Pr 2 u x) (by fun_prop)
    --> this : (sI fun x => PL 2 (dt ez (rot (LinearIsometryEquiv.neg ℝ) x)) * Pr 1 u ↑(rot (LinearIsometryEquiv.neg ℝ) x) * Pr 2 u ↑(rot (LinearIsometryEquiv.neg ℝ) x)) = sI fun x => PL 2 (dt ez x) * Pr 1 u ↑x * Pr 2 u ↑x
    rw [sI_eq (fun x => -1*(PL 2 (dt ez x)*Pr 1 u x*Pr 2 u x)) fun x => by simp only [pk,Pr_ker 2 c.continuous,dt_comm (rot _ _),dt_comm x,n,ZL,PL2,neg_sq]; ring,sI_mul] at this; /-> this : (-1 * sI fun x => PL 2 (dt ez x) * Pr 1 u ↑x * Pr 2 u ↑x) = sI fun x => PL 2 (dt ez x) * Pr 1 u ↑x * Pr 2 u ↑x -/ linarith
  have u1 (x) : u x=ip (Y 0 0) u+Pr 1 u x+Hi 2 u x := by simp [Hi,sum_range_succ,Pr.eq_1 0,ms,Y_0]
  have u2 (x) : Hi 2 u x=Pr 2 u x+Hi 3 u x := by rw [Hi_s 2]; /-> ⊢ Hi 2 u x = Pr 2 u x + (fun x => Hi 2 u x - Pr 2 u x) x -/ ring
  rw [z4,z2,z1,mul_div_cancel_left₀ _ (by positivity)]
  have o1 : sI (fun x => Hi 3 u x*Pr 1 u x)=0 := Hi_ip 3 c ep
  have o2 : sI (fun x => Hi 3 u x*dt ez x)=0 := by simpa [ip,dt] using Hi_ip 3 c (eig_PL 1 ez)
  have np := nl_eq' 1 c.continuous
  --> np : ip (Pr 1 u) (Pr 1 u) = nl 1 u  ⊢ (long)
  generalize Pr 1 u=p at *; generalize Pr 2 u=d at *; generalize Hi 2 u=h at *; generalize Hi 3 u=h3 at *; generalize ip (Y 0 0) u=s at *
  --> p : Space → ℝ;  pk : ∀ (x : ↑S2), p ↑x = k * dt A x;  ep : Eig 1 p;  cp : C1 p
  --> pp : ∀ (q : ℝ → ℝ), Continuous q → (sI fun x => q (dt ez x) * p ↑x ^ 2) = …;  np : ip p p = nl 1 u
  --> d : Space → ℝ;  ed : Eig 2 d;  cd : C1 d;  par : (sI fun x => PL 2 (dt ez x) * p ↑x * d ↑x) = 0
  --> h : Space → ℝ;  ch : C1 h;  h3 : Space → ℝ;  c3 : C1 h3;  o2 : (sI fun x => h3 ↑x * dt ez x) = 0
  --> o1 : (sI fun x => h3 ↑x * p ↑x) = 0;  u2 : ∀ (x : Space), h x = d x + h3 x;  s : ℝ
  --> u1 : ∀ (x : Space), u x = s + p x + h x  ⊢ (long)
  have sq1 (a x) : dt a x^2≤1 := by obtain ⟨a,b⟩ := dt_mem a x; /-> a0 : 0 < a✝¹;  b0 : 0 < b✝;  a : -1 ≤ dt a✝ x;  b : dt a✝ x ≤ 1  ⊢ dt a✝ x ^ 2 ≤ 1 -/ nlinarith only [a,b]
  have p1 (x:S2) : p x^2≤k^2 := by rw [pk,mul_pow]; /-> ⊢ k ^ 2 * dt A x ^ 2 ≤ k ^ 2 -/ exact mul_le_of_le_one_right (sq_nonneg _) (sq1 _ _)
  have p2 (x) : ⟪tg p x,tg p x⟫≤k^2 := by
    have E := (eig_PL 1 A).mul k; simp only [PL1] at E
    --> E : Eig 1 fun x => k * ⟪↑A, x⟫
    rw [tg_cg cp E.c pk ep E,tg_zon A.1 x ((hasDerivAt_id' _).const_mul k)]
    --> ⊢ ⟪(k * 1) • (↑A - ⟪↑A, ↑x⟫ • ↑x), (k * 1) • (↑A - ⟪↑A, ↑x⟫ • ↑x)⟫ ≤ k ^ 2
    simp only [real_inner_smul_left,real_inner_smul_right,real_inner_sub_sub_self,←dt.eq_1,dt_self]; /-> ⊢ k * 1 * (k * 1 * (1 - 2 * (dt A x * dt A x) + dt A x * (dt A x * 1))) ≤ k ^ 2 -/ linarith only [sq_nonneg (k*dt A x)]
  have D := dv (fun x => 2*s*h3 x+(2*p x+h x)*h x) (by fun_prop)
  --> D : (sI fun x => R (dt ez x) * (2 * s * h3 ↑x + (2 * p ↑x + h ↑x) * h ↑x)) = sI fun x => f (dt ez x) * Dz (fun x => 2 * s * h3 x + (2 * p x + h x) * h x) x
  --> ⊢ (long)
  have B1 := sI_le (fun x => f (dt ez x)*Dz (fun x => 2*s*h3 x+(2*p x+h x)*h x) x) (fun x => (s^2/a+1/2*(k^2/3)/b)*(√(1-dt ez x^2)*f (dt ez x))^2+1/b*((√(1-dt ez x^2)*f (dt ez x))^2*p x^2)+a*⟪tg h3 x,tg h3 x⟫+(b+S/3)*⟪tg h x,tg h x⟫+(6*b+3*S)*(h x*h x)) fun x => by
    --> x : ↑S2
    --> ⊢ f (dt ez x) * Dz (fun x => 2 * s * h3 x + (2 * p x + h x) * h x) x ≤ (s ^ 2 / a + 1 / 2 * (k ^ 2 / 3) / b) * (√(1 - dt ez x ^ 2) * f (dt ez x)) ^ 2 + 1 / b * ((√(1 - dt ez x ^ 2) * f (dt ez x)) ^ 2 * p ↑x ^ 2) + a * ⟪tg h3 x, tg h3 x⟫ + (b + S / 3) * ⟪tg h x, tg h x⟫ + (6 * b + 3 * S) * (h ↑x * h ↑x)
    obtain ⟨x1,e1,l1⟩ := Dz_le h3 x; obtain ⟨x2,e2,l2⟩ := Dz_le h x; obtain ⟨x3,e3,l3⟩ := Dz_le p x
    --> x1 : ℝ;  e1 : Dz h3 x = √(1 - dt ez x ^ 2) * x1;  l1 : x1 ^ 2 ≤ ⟪tg h3 x, tg h3 x⟫;  x2 : ℝ
    --> e2 : Dz h x = √(1 - dt ez x ^ 2) * x2;  l2 : x2 ^ 2 ≤ ⟪tg h x, tg h x⟫;  x3 : ℝ
    --> e3 : Dz p x = √(1 - dt ez x ^ 2) * x3;  l3 : x3 ^ 2 ≤ ⟪tg p x, tg p x⟫
    unfold Dz at e1 e2 e3 ⊢; simp (disch := fun_prop) only [tg_add,tg_mul,tg_const,inner_add_left,real_inner_smul_left,inner_zero_left,e1,e2,e3]
    --> e1 : ⟪tg h3 x, ↑ez⟫ = √(1 - dt ez x ^ 2) * x1;  e2 : ⟪tg h x, ↑ez⟫ = √(1 - dt ez x ^ 2) * x2
    --> e3 : ⟪tg p x, ↑ez⟫ = √(1 - dt ez x ^ 2) * x3
    --> ⊢ f (dt ez x) * (2 * s * (√(1 - dt ez x ^ 2) * x1) + h3 ↑x * (2 * 0 + s * 0) + ((2 * p ↑x + h ↑x) * (√(1 - dt ez x ^ 2) * x2) + h ↑x * (2 * (√(1 - dt ez x ^ 2) * x3) + p ↑x * 0 + √(1 - dt ez x ^ 2) * x2))) ≤ …
    obtain ⟨q1,q2⟩ := abs_le.1 (hS x); generalize √(1-dt ez x^2)=z at *; generalize f (dt ez x)=y at *
    --> z : ℝ;  e1 : ⟪tg h3 x, ↑ez⟫ = z * x1;  e2 : ⟪tg h x, ↑ez⟫ = z * x2;  e3 : ⟪tg p x, ↑ez⟫ = z * x3
    --> y : ℝ;  q1 : -S ≤ z * y;  q2 : z * y ≤ S
    --> ⊢ y * (2 * s * (z * x1) + h3 ↑x * (2 * 0 + s * 0) + ((2 * p ↑x + h ↑x) * (z * x2) + h ↑x * (2 * (z * x3) + p ↑x * 0 + z * x2))) ≤ … * (z * y) ^ 2 + 1 / b * ((z * y) ^ 2 * p ↑x ^ 2) + a * ⟪tg h3 x, tg h3 x⟫ + (b + S / 3) * ⟪tg h x, tg h x⟫ + (6 * b + 3 * S) * (h ↑x * h ↑x)
    linear_combination amg a0 (s*z*y) x1+amg b0 (p x*z*y) x2+amg (show 0<6*b by positivity) (x3*z*y) (h x)+a*l1+(b+S/3)*l2+(z*y)^2/b/6*(l3+p2 x)+(3*h x-x2)^2/6*q1+(3*h x+x2)^2/6*q2
  --> B1 : (sI fun x => f (dt ez x) * Dz (fun x => 2 * s * h3 x + (2 * p x + h x) * h x) x) ≤ sI fun x => (s ^ 2 / a + 1 / 2 * (k ^ 2 / 3) / b) * (√(1 - dt ez x ^ 2) * f (dt ez x)) ^ 2 + 1 / b * ((√(1 - dt ez x ^ 2) * f (dt ez x)) ^ 2 * p ↑x ^ 2) + a * ⟪tg h3 x, tg h3 x⟫ + (b + S / 3) * ⟪tg h x, tg h x⟫ + (6 * b + 3 * S) * (h ↑x * h ↑x)
  --> ⊢ (long)
  rw [←D] at B1; simp only [mul_comm (2*s)] at B1; slin at B1; rw [arch ez fun c => (√(1-c^2)*f c)^2] at B1
  --> B1 : (sI fun x => R (dt ez x) * (h3 ↑x * (2 * s) + (2 * p ↑x + h ↑x) * h ↑x)) ≤ ((((… * av fun c => (√(1 - c ^ 2) * f c) ^ 2) + 1 / b * sI fun x => … * p ↑x ^ 2) + a * sI fun x => ⟪tg h3 x, tg h3 x⟫) + (b + S / 3) * sI fun x => ⟪tg h x, tg h x⟫) + (6 * b + 3 * S) * sI fun x => h ↑x * h ↑x
  --> ⊢ (long)
  have B3 : sI (fun x => (√(1-dt ez x^2)*f (dt ez x))^2*p x^2)≤k^2*(dt A ez^2*IC+(1-dt A ez^2)/2*IS) := by
    have this (q:ℝ→ℝ) (cq : Continuous q) : sI (fun x => q (dt ez x)*p x^2)=k^2*(dt A ez^2*av (fun c => q c*c^2)+(1-dt A ez^2)/2*av (fun c => q c*(1-c^2))) := by
      rw [pp q cq,←arch ez q,←arch ez (fun t => q t*PL 2 t),←arch ez (fun t => q t*t^2),←arch ez (fun t => q t*(1-t^2))]
      --> ⊢ k ^ 2 / 3 * ((sI fun x => q (dt ez x)) + (sI fun x => q (dt ez x) * PL 2 (dt ez x)) * (3 * dt A ez ^ 2 - 1)) = k ^ 2 * ((dt A ez ^ 2 * sI fun x => q (dt ez x) * dt ez x ^ 2) + (1 - dt A ez ^ 2) / 2 * sI fun x => q (dt ez x) * (1 - dt ez x ^ 2))
      rw [sI_eq (f := fun x => q (dt ez x)*PL 2 (dt ez x)) (fun x => 3/2*(q (dt ez x)*dt ez x^2)-1/2*q (dt ez x)) fun x => by rw [PL2]; /-> x : ↑S2  ⊢ q (dt ez x) * ((3 * dt ez x ^ 2 - 1) / 2) = 3 / 2 * (q (dt ez x) * dt ez x ^ 2) - 1 / 2 * q (dt ez x) -/ ring]
      --> ⊢ k ^ 2 / 3 * ((sI fun x => q (dt ez x)) + (sI fun x => 3 / 2 * (q (dt ez x) * dt ez x ^ 2) - 1 / 2 * q (dt ez x)) * (3 * dt A ez ^ 2 - 1)) = …
      simp only [mul_sub,mul_one]; slin; /-> ⊢ k ^ 2 / 3 * ((sI fun x => q (dt ez x)) + (((3 / 2 * …) - 1 / 2 * sI fun x => q (dt ez x)) * (3 * dt A ez ^ 2) - ((3 / 2 * sI fun x => q (dt ez x) * dt ez x ^ 2) - 1 / 2 * sI fun x => q (dt ez x)))) = k ^ 2 * ((dt A ez ^ 2 * sI fun x => q (dt ez x) * dt ez x ^ 2) + (1 - dt A ez ^ 2) / 2 * ((sI fun x => q (dt ez x)) - sI fun x => q (dt ez x) * dt ez x ^ 2)) -/ ring
    rw [this (fun c => (√(1-c^2)*f c)^2) (by fun_prop)]; have := sub_nonneg.2 (sq1 A ez); /-> this : 0 ≤ 1 - dt A ez ^ 2  ⊢ k ^ 2 * ((dt A ez ^ 2 * av fun c => (√(1 - c ^ 2) * f c) ^ 2 * c ^ 2) + (1 - dt A ez ^ 2) / 2 * av fun c => (√(1 - c ^ 2) * f c) ^ 2 * (1 - c ^ 2)) ≤ … -/ gcongr
  have B4 : sI (fun x => (PL 2 (dt ez x)*p x+p x/5-3/5*(k*dt A ez)*dt ez x)^2)=k^2*(6+3*dt A ez^2)/175 := by
    rw [sI_eq (fun x => (PL 2 (dt ez x)+1/5)^2*p x^2-6/5*(k*dt A ez)*((PL 2 (dt ez x)+1/5)*dt ez x*p x)+9/25*(k*dt A ez)^2*dt ez x^2) fun x => by ring]
    --> ⊢ (sI fun x => (PL 2 (dt ez x) + 1 / 5) ^ 2 * p ↑x ^ 2 - 6 / 5 * (k * dt A ez) * ((PL 2 (dt ez x) + 1 / 5) * dt ez x * p ↑x) + 9 / 25 * (k * dt A ez) ^ 2 * dt ez x ^ 2) = k ^ 2 * (6 + 3 * dt A ez ^ 2) / 175
    slin; rw [pp (fun t => (PL 2 t+1/5)^2) (by fun_prop),funk ep ez fun t => (PL 2 t+1/5)*t,arch ez fun t => t^2,pk,
      av_p (9/100) 0 (-9/10) 0 (9/4) 0 0 (fun t => by rw [PL2]; ring),av_p (-9/200) 0 (117/200) 0 (-99/40) 0 (27/8) (fun t => by rw [PL2]; /-> t : ℝ  ⊢ ((3 * t ^ 2 - 1) / 2 + 1 / 5) ^ 2 * ((3 * t ^ 2 - 1) / 2) = -9 / 200 + 0 * t + 117 / 200 * t ^ 2 + 0 * t ^ 3 + -99 / 40 * t ^ 4 + 0 * t ^ 5 + 27 / 8 * t ^ 6 -/ ring),
      av_p 0 0 (-3/10) 0 (3/2) 0 0 (fun t => by rw [PL2,PL1]; ring),av_p 0 0 1 0 0 0 0 (fun t => by ring)]; /-> ⊢ k ^ 2 / 3 * (9 / 100 + -9 / 10 / 3 + 9 / 4 / 5 + 0 / 7 + (-9 / 200 + 117 / 200 / 3 + -99 / 40 / 5 + 27 / 8 / 7) * (3 * dt A ez ^ 2 - 1)) - 6 / 5 * (k * dt A ez) * ((0 + -3 / 10 / 3 + 3 / 2 / 5 + 0 / 7) * (k * dt A ez)) + 9 / 25 * (k * dt A ez) ^ 2 * (0 + 1 / 3 + 0 / 5 + 0 / 7) = k ^ 2 * (6 + 3 * dt A ez ^ 2) / 175 -/ ring
  have B2 := sI_le (fun x => (w*dt ez x+v*PL 2 (dt ez x)+R (dt ez x))*u x^2) (fun x => R (dt ez x)*(h3 x*(2*s)+(2*p x+h x)*h x)+s^2*R (dt ez x)+2*s*(R (dt ez x)*p x)+2*s*(R (dt ez x)*d x)+R (dt ez x)*p x^2
      +2*w*s*(dt ez x*u x)+2*v*s*(PL 2 (dt ez x)*u x)-s^2*(w*dt ez x+v*PL 2 (dt ez x))+(w*dt ez x+v*PL 2 (dt ez x))*p x^2+V^2/g*(PL 2 (dt ez x)*p x+p x/5-3/5*(k*dt A ez)*dt ez x)^2-2/5*v*(h3 x*p x)+6/5*v*(k*dt A ez)*(h3 x*dt ez x)
      +2*v*(PL 2 (dt ez x)*p x*d x)+W^2/e*(p x*p x)+(e+W+V)*(h x*h x)+g*(h3 x*h3 x)) fun x => by
    --> x : ↑S2  ⊢ (long)
    have q0 : |w*dt ez x|≤W := by rw [abs_mul]; /-> ⊢ |w| * |dt ez x| ≤ W -/ exact (mul_le_of_le_one_right (abs_nonneg _) (abs_le.2 (dt_mem _ _))).trans hW
    have q1 := abs_le.1 q0
    --> q1 : -W ≤ w * dt ez x ∧ w * dt ez x ≤ W  ⊢ (long)
    have q2 : v*PL 2 (dt ez x)≤V := (mul_le_of_le_one_right v0 (by rw [PL2]; linarith only [sq1 ez x])).trans hV
    have q3 := pow_le_pow_left₀ v0 hV 2
    --> q3 : v ^ 2 ≤ V ^ 2  ⊢ (long)
    rw [u1,show d x=h x-h3 x by rw [u2]; /-> ⊢ d ↑x = d ↑x + h3 ↑x - h3 ↑x -/ ring]
    linear_combination amg e0 (w*dt ez x*p x) (h x)+amg g0 (v*(PL 2 (dt ez x)*p x+p x/5-3/5*(k*dt A ez)*dt ez x)) (h3 x)+h x^2*(q1.2+q2)+p x^2/e*sq_le_sq' q1.1 q1.2+(PL 2 (dt ez x)*p x+p x/5-3/5*(k*dt A ez)*dt ez x)^2/g*q3
  slin at B2
  have o0 : av R=0 := by simpa using oR 0
  rw [par,o1,o2,B4,arch ez R,funk ep ez R,funk ed ez R,pp R cR,o0,oR 1 (by simp),oR 2 (by simp),pp (fun t => w*t+v*PL 2 t) (by fun_prop),arch ez (PL 2),arch ez (fun t => t),
    av_p 0 1 0 0 0 0 0 (q := fun t => t) (by simp),av_p (-1/2) 0 (3/2) 0 0 0 0 (q := PL 2) (fun t => by rw [PL2]; /-> t : ℝ  ⊢ (3 * t ^ 2 - 1) / 2 = -1 / 2 + 0 * t + 3 / 2 * t ^ 2 + 0 * t ^ 3 + 0 * t ^ 4 + 0 * t ^ 5 + 0 * t ^ 6 -/ ring),
    av_p (-v/2) w (3/2*v) 0 0 0 0 (fun t => by rw [PL2]; /-> t : ℝ  ⊢ w * t + v * ((3 * t ^ 2 - 1) / 2) = -v / 2 + w * t + 3 / 2 * v * t ^ 2 + 0 * t ^ 3 + 0 * t ^ 4 + 0 * t ^ 5 + 0 * t ^ 6 -/ ring),
    av_p (v/4) (-w/2) (-3/2*v) (3/2*w) (9/4*v) 0 0 (fun t => by rw [PL2]; ring)] at B2
  unfold ip en at *; rw [np,nk] at B2; rw [nk]
  --> z1 : (sI fun x => Y 1 0 ↑x * u ↑x) = √3 * sI fun x => dt ez x * u ↑x
  --> z2 : (sI fun x => Y 2 0 ↑x * u ↑x) / √5 = sI fun x => PL 2 (dt ez x) * u ↑x
  --> z4 : (sI fun x => Y 1 0 ↑x * u ↑x) ^ 2 = k ^ 2 * dt A ez ^ 2 / 3
  --> np : (sI fun x => p ↑x * p ↑x) = nl 1 u  ⊢ (long)
  linear_combination B1+B2+1/b*B3+(s^2/a+1/2*(k^2/3)/b)*hI
lemma cell_ex (f : ℕ→ℝ) {x} (n) (a : f 0≤x) (b : x≤f n) (p : 0<n) : ∃ i<n, f i≤x ∧ x≤f (i+1) := by
  induction n with
  | zero => omega
  | succ n ih =>
    by_cases h : f n≤x; exact ⟨n,by omega,h,b⟩
    obtain ⟨i,k,l⟩ := ih (by linarith) (by grind); exact ⟨i,by omega,l⟩
lemma nR_p (n) : 0.003<nR n ∧ nR n<0.04 := by unfold nR; /-> ⊢ (3e-3 < if n = 0 then 304e-4 else if n = 1 then 33e-4 else 366e-4) ∧ (if n = 0 then 304e-4 else if n = 1 then 33e-4 else 366e-4) < 4e-2 -/ split_ifs <;> norm_num
def nW (s:ℕ) (y : Space) := ∑ n∈range 3, nZ n*(1/‖y-(s*nS n*nR n)•ez.1‖)
lemma dist_s (r R : ℝ) (x a : S2) : ‖r•x.1-R•a.1‖=√(r^2+R^2-2*r*R*dt a x) := by
  rw [←Real.sqrt_sq (norm_nonneg _),norm_sub_sq_real,dt_comm]; simp [norm_smul,inner_smul_left,inner_smul_right,dt]; congr 1; /-> ⊢ r ^ 2 - 2 * (R * (r * ⟪↑x, ↑a⟫)) + R ^ 2 = r ^ 2 + R ^ 2 - 2 * r * R * ⟪↑x, ↑a⟫ -/ ring
structure HM : Prop where
  c : cc 0= -1 ∧ cc NC=1 ∧ ∀ i<NC, -1≤cc i ∧ cc i<cc (i+1) ∧ cc (i+1)≤1
  p : ∀ j<J, j=0 ∨ (∀ q<4, 0<par q j) ∧ ∀ i<NC, FB j i≤par 4 j
def xtra (s j) (u : Space→ℝ) := aT s j*en u u+bT s j*ip u u+∑ l∈range 3, dl s l j*nl l u+(oz s j*(ip (Y 1 0) u*ip (Y 1 0) u)+2*o1 s j*(ip (Y 0 0) u*ip (Y 1 0) u)+2*o2 s j*(ip (Y 0 0) u*ip (Y 2 0) u))
lemma mol_bd (H : HM) {j} (hj : j<J) (j0 : j≠0) {r} (a0 : 0<rr j) (ra : rr j≤r) (rb : r≤rr (j+1)) (ne : ∀ n, r≠nR n) {u : Space→ℝ} (c : C1 u) :
    sI (fun x => nW 1 (r•x.1)*u x^2)≤(∑ n∈range 3, nZ n*(1/max r (nR n)))*ip u u+xtra 1 j u := by
  obtain ⟨P,PS⟩ := (H.p j hj).resolve_left j0
  --> P : ∀ q < 4, 0 < par q j;  PS : ∀ i < NC, FB j i ≤ par 4 j
  obtain ⟨C0,C1',CC⟩ := H.c
  --> C0 : cc 0 = -1;  C1' : cc NC = 1;  CC : ∀ i < NC, -1 ≤ cc i ∧ cc i < cc (i + 1) ∧ cc (i + 1) ≤ 1
  have r0 := a0.trans_le ra; have b0 := r0.trans_le rb
  --> r0 : 0 < r;  b0 : 0 < rr (j + 1)
  have R0 (n) : 0<nR n := by linarith [(nR_p n).1]
  have Z0 (n) : 0≤nZ n := by unfold nZ; /-> ⊢ 0 ≤ ↑(if n = 0 then 8 else if n = 1 then 7 else 6) -/ positivity
  let M (n) := max r (nR n); let t (n) := min r (nR n)/M n
  have Mp (n) : 0 < M n := lt_max_of_lt_left r0
  have t0 (n) : 0<t n := div_pos (lt_min r0 (R0 n)) (Mp n)
  have t1 (n) : t n<1 := (div_lt_one (Mp n)).2 (min_lt_max.2 (ne n))
  have m0 (n) : 0 < M0 n j := lt_max_of_lt_left a0
  have m1 (n) : M0 n j≤M n := max_le_max_right _ ra
  have m2 (n) : M n≤M1 n j := max_le_max_right _ rb
  have l0 (n) : 0≤T0 n j := by have := R0 n; unfold T0 M1; /-> this : 0 < nR n  ⊢ 0 ≤ min (rr j) (nR n) / max (rr (j + 1)) (nR n) -/ positivity
  have l1 (n) : T0 n j≤t n := div_le_div₀ (lt_min r0 (R0 n)).le (min_le_min_right _ ra) (Mp n) (m2 n)
  have l2 (n) : t n≤T1 n j := le_min (t1 n).le (div_le_div₀ (lt_min b0 (R0 n)).le (min_le_min_right _ rb) (m0 n) (m1 n))
  have sg (n) : nS n=1 ∨ nS n= -1 := by unfold nS; /-> ⊢ (if n = 0 then 1 else -1) = 1 ∨ (if n = 0 then 1 else -1) = -1 -/ split_ifs <;> simp
  have ax (n) : ∃ a:S2, a.1=nS n•ez.1 ∧ ∀ x, dt a x=nS n*dt ez x := ⟨⟨nS n•ez.1,by rcases sg n with h|h <;> simp [h]⟩,rfl,fun x => real_inner_smul_left _ _ _⟩
  choose A A1 A2 using ax
  --> A : ℕ → ↑S2;  A1 : ∀ (n : ℕ), ↑(A n) = nS n • ↑ez
  --> A2 : ∀ (n : ℕ) (x : ↑S2), dt (A n) x = nS n * dt ez x
  let R (c) := ∑ n∈range 3, nZ n/M n*R3 (t n) (nS n*c)
  let f (c) := ∑ n∈range 3, nZ n/M n*(nS n*f3 (t n) (nS n*c))
  let v := ∑ n∈range 3, nZ n*(t n^2/M n)
  have cR (n) := R3_c (t0 n) (t1 n); have cf (n) := f3_c (t0 n) (t1 n)
  --> cR : ∀ (n : ℕ), Continuous (R3 (t n));  cf : ∀ (n : ℕ), Continuous (f3 (t n))
  have cR' : Continuous R := continuous_finset_sum _ fun n _ => by have := cR n; /-> n : ℕ;  x✝ : n ∈ range 3;  this : Continuous (R3 (t n))  ⊢ Continuous fun c => nZ n / M n * R3 (t n) (nS n * c) -/ fun_prop
  have cf' : Continuous f := continuous_finset_sum _ fun n _ => by have := cf n; /-> n : ℕ;  x✝ : n ∈ range 3;  this : Continuous (f3 (t n))  ⊢ Continuous fun c => nZ n / M n * (nS n * f3 (t n) (nS n * c)) -/ fun_prop
  have E (x:S2) : nW 1 (r•x.1)=∑ n∈range 3, nZ n*(1/max r (nR n))+(xa r/r^2*dt ez x+v*PL 2 (dt ez x)+R (dt ez x)) := by
    simp only [nW,xa,v,R,sum_div,sum_mul,←sum_add_distrib]; refine sum_congr rfl fun n _ => ?_
    --> n : ℕ;  x✝ : n ∈ range 3
    --> ⊢ nZ n * (1 / ‖r • ↑x - (↑1 * nS n * nR n) • ↑ez‖) = nZ n * (1 / max r (nR n)) + (nZ n * nS n * (min r (nR n) ^ 3 / nR n ^ 2) / r ^ 2 * dt ez x + nZ n * (t n ^ 2 / M n) * PL 2 (dt ez x) + nZ n / M n * R3 (t n) (nS n * dt ez x))
    have := R0 n
    --> this : 0 < nR n
    have e1 : ‖r•x.1-((1:ℕ)*nS n*nR n)•ez.1‖=M n*rho (t n) (nS n*dt ez x) := by
      rw [dist_s,←Real.sqrt_sq (mul_pos (Mp n) (rho_p (t0 n) (t1 n) _)).le,mul_pow (M n),rho_s (t0 n) (t1 n) (A2 n x ▸ (dt_mem _ _).2)]
      --> ⊢ √(r ^ 2 + (↑1 * nS n * nR n) ^ 2 - 2 * r * (↑1 * nS n * nR n) * dt ez x) = √(M n ^ 2 * (1 + t n ^ 2 - 2 * t n * (nS n * dt ez x)))
      congr 1; /-> ⊢ r ^ 2 + (↑1 * nS n * nR n) ^ 2 - … = M n ^ 2 * … -/ rcases le_total r (nR n) with h|h <;> rcases sg n with k|k <;> simp [t,M,h,k] <;> field_simp <;> ring
    rw [e1,R3]; generalize rho _ _=q
    --> q : ℝ
    --> ⊢ nZ n * (1 / (M n * q)) = nZ n * (1 / max r (nR n)) + (… + nZ n / M n * (1 / q - 1 - t n * (nS n * dt ez x) - t n ^ 2 * PL 2 (nS n * dt ez x)))
    rcases le_total r (nR n) with h|h <;> rcases sg n with k|k <;> simp [t,M,h,k,PL2] <;> generalize q⁻¹=z <;> field_simp <;> ring
  have B (i) (h : i<NC) (c) (p : cc i≤c) (q : c≤cc (i+1)) : |√(1-c^2)*f c|≤FB j i := by
    obtain ⟨x,_,y⟩ := CC i h
    --> x : -1 ≤ cc i;  left✝ : cc i < cc (i + 1);  y : cc (i + 1) ≤ 1
    have a (n) := F3_bd (t0 n) (t1 n) x p q y (l0 n) (l1 n) (l2 n) (min_le_left _ _) (m0 n) (m1 n) (m2 n)
    --> a : ∀ (n : ℕ), «GL» (T0 n j) (T1 n j) (M0 n j) (M1 n j) (cc i) (cc (i + 1)) ≤ √(1 - c ^ 2) * f3 (t n) c / M n ∧ √(1 - c ^ 2) * f3 (t n) c / M n ≤ GU (T0 n j) (T1 n j) (M0 n j) (M1 n j) (cc i) (cc (i + 1))
    have b (n) := F3_bd (t0 n) (t1 n) (neg_le_neg y) (neg_le_neg q) (neg_le_neg p) (neg_le.1 x) (l0 n) (l1 n) (l2 n) (min_le_left _ _) (m0 n) (m1 n) (m2 n)
    --> b : ∀ (n : ℕ), «GL» (T0 n j) (T1 n j) (M0 n j) (M1 n j) (-cc (i + 1)) (-cc i) ≤ √(1 - (-c) ^ 2) * f3 (t n) (-c) / M n ∧ √(1 - (-c) ^ 2) * f3 (t n) (-c) / M n ≤ GU (T0 n j) (T1 n j) (M0 n j) (M1 n j) (-cc (i + 1)) (-cc i)
    simp only [neg_sq] at b; rw [abs_eq_max_neg]; apply max_le_max <;> norm_num [f,sum_range_succ,nZ,nS,HU,HL]
    --> b : ∀ (n : ℕ), … ≤ √(1 - c ^ 2) * f3 (t n) (-c) / M n ∧ √(1 - c ^ 2) * f3 (t n) (-c) / M n ≤ …
    --> ⊢ √(1 - c ^ 2) * (8 / M 0 * f3 (t 0) c + -(7 / M 1 * f3 (t 1) (-c)) + -(6 / M 2 * f3 (t 2) (-c))) ≤ 8 * GU (T0 0 j) (T1 0 j) (M0 0 j) (M1 0 j) (cc i) (cc (i + 1)) - 7 * «GL» (T0 1 j) (T1 1 j) (M0 1 j) (M1 1 j) (-cc (i + 1)) (-cc i) - 6 * «GL» (T0 2 j) (T1 2 j) (M0 2 j) (M1 2 j) (-cc (i + 1)) (-cc i)
    · linear_combination 8*(a 0).2+7*(b 1).1+6*(b 2).1
    --> b : ∀ (n : ℕ), … ≤ √(1 - c ^ 2) * f3 (t n) (-c) / M n ∧ √(1 - c ^ 2) * f3 (t n) (-c) / M n ≤ …
    --> ⊢ 8 * «GL» (T0 0 j) (T1 0 j) (M0 0 j) (M1 0 j) (cc i) (cc (i + 1)) ≤ 7 * GU (T0 1 j) (T1 1 j) (M0 1 j) (M1 1 j) (-cc (i + 1)) (-cc i) + 6 * GU (T0 2 j) (T1 2 j) (M0 2 j) (M1 2 j) (-cc (i + 1)) (-cc i) + √(1 - c ^ 2) * (8 / M 0 * f3 (t 0) c + -(7 / M 1 * f3 (t 1) (-c)) + -(6 / M 2 * f3 (t 2) (-c)))
    · linear_combination 8*(a 0).1+7*(b 1).2+6*(b 2).2
  have ew : |xa r/r^2-w1 j|≤e1 j := by
    rw [show xa r/r^2-w1 j=(xa r-xa (rr j))/r^2-xa (rr j)*(1/rr j^2-1/r^2) by unfold w1; /-> ⊢ xa r / r ^ 2 - xa (rr j) / rr j ^ 2 = (xa r - xa (rr j)) / r ^ 2 - xa (rr j) * (1 / rr j ^ 2 - 1 / r ^ 2) -/ ring]
    --> ⊢ |(xa r - xa (rr j)) / r ^ 2 - xa (rr j) * (1 / rr j ^ 2 - 1 / r ^ 2)| ≤ e1 j
    refine (abs_sub _ _).trans (add_le_add ?_ ?_)
    --> ⊢ |(xa r - xa (rr j)) / r ^ 2| ≤ (∑ n ∈ range 3, nZ n * (min (rr (j + 1)) (nR n) ^ 3 - min (rr j) (nR n) ^ 3) / nR n ^ 2) / rr j ^ 2
    · have : |xa r-xa (rr j)|≤∑ n∈range 3, nZ n*(min (rr (j+1)) (nR n)^3-min (rr j) (nR n)^3)/nR n^2 := by
        rw [xa,xa,←sum_sub_distrib]; refine (abs_sum_le_sum_abs _ _).trans (sum_le_sum fun n _ => ?_)
        --> n : ℕ;  x✝ : n ∈ range 3
        --> ⊢ |nZ n * nS n * (min r (nR n) ^ 3 / nR n ^ 2) - nZ n * nS n * (min (rr j) (nR n) ^ 3 / nR n ^ 2)| ≤ …
        have := R0 n; have z := Z0 n
        --> this : 0 < nR n;  z : 0 ≤ nZ n
        rw [←mul_sub,←sub_div,abs_mul,abs_mul,abs_of_nonneg z,show |nS n|=1 by rcases sg n with h|h <;> simp [h],mul_one,abs_div,abs_sq,abs_of_nonneg (sub_nonneg.2 (by gcongr)),mul_div_assoc]; /-> ⊢ nZ n * ((min r (nR n) ^ 3 - min (rr j) (nR n) ^ 3) / nR n ^ 2) ≤ nZ n * (… / nR n ^ 2) -/ gcongr
      rw [abs_div,abs_sq]; /-> ⊢ |xa r - xa (rr j)| / r ^ 2 ≤ … -/ exact div_le_div₀ ((abs_nonneg _).trans this) this (by positivity) (by gcongr)
    --> ⊢ |xa (rr j) * (1 / rr j ^ 2 - 1 / r ^ 2)| ≤ |xa (rr j)| * (1 / rr j ^ 2 - 1 / rr (j + 1) ^ 2)
    · rw [abs_mul,abs_of_nonneg (a := _-_) (sub_nonneg.2 (by gcongr))]; /-> ⊢ |xa (rr j)| * (1 / rr j ^ 2 - 1 / r ^ 2) ≤ |xa (rr j)| * (1 / rr j ^ 2 - 1 / rr (j + 1) ^ 2) -/ gcongr
  have vl : wl j≤v := sum_le_sum fun n _ => mul_le_mul_of_nonneg_left (div_le_div₀ (sq_nonneg _) (pow_le_pow_left₀ (l0 n) (l1 n) 2) (Mp n) (m2 n)) (Z0 n)
  have vh : v≤wh j := sum_le_sum fun n _ => mul_le_mul_of_nonneg_left (div_le_div₀ (sq_nonneg _) (pow_le_pow_left₀ (t0 n).le (l2 n) 2) (m0 n) (m1 n)) (Z0 n)
  have RS {g : Space→ℝ} (k : C1 g) : sI (fun x => R (dt ez x)*g x)=∑ n∈range 3, nZ n/M n*sI fun x => R3 (t n) (dt (A n) x)*g x := by
    simp only [R,sum_mul,mul_assoc,A2]; rw [sI_sum _ fun n => by have := cR n; fun_prop]; /-> ⊢ (∑ i ∈ range 3, sI fun x => nZ i / M i * (R3 (t i) (nS i * dt ez x) * g ↑x)) = ∑ x ∈ range 3, nZ x / M x * sI fun x_1 => R3 (t x) (nS x * dt ez x_1) * g ↑x_1 -/ simp only [sI_mul]
  have AV (q:ℝ→ℝ) (Q:ℕ→ℝ) (cq : Continuous q) (hq : ∀ i<NC, ∀ c, cc i≤c → c≤cc (i+1) → 0≤q c ∧ q c≤Q i) : av (fun c => (√(1-c^2)*f c)^2*q c)≤(∑ i∈range NC, (cc (i+1)-cc i)*(FB j i^2*Q i))/2 := by
    have I (a b) : IntervalIntegrable (fun c => (√(1-c^2)*f c)^2*q c) volume a b := Continuous.intervalIntegrable (by fun_prop) _ _
    have := intervalIntegral.sum_integral_adjacent_intervals (a := cc) (n := NC) fun _ _ => I _ _
    --> this : ∑ k ∈ range NC, ∫ (x : ℝ) in cc k..cc (k + 1), (√(1 - x ^ 2) * f x) ^ 2 * q x = ∫ (x : ℝ) in cc 0..cc NC, (√(1 - x ^ 2) * f x) ^ 2 * q x
    rw [C0,C1'] at this; rw [av,←this]; gcongr with i h; rw [mem_range] at h
    --> this : … = ∫ (x : ℝ) in -1..1, (√(1 - x ^ 2) * f x) ^ 2 * q x;  i : ℕ;  h : i < NC
    --> ⊢ ∫ (x : ℝ) in cc i..cc (i + 1), (√(1 - x ^ 2) * f x) ^ 2 * q x ≤ (cc (i + 1) - cc i) * (FB j i ^ 2 * Q i)
    refine (intervalIntegral.integral_mono_on (CC i h).2.1.le (I _ _) (intervalIntegrable_const (c := FB j i^2*Q i)) fun c k => ?_).trans (intervalIntegral.integral_const _).le
    --> c : ℝ;  k : c ∈ Set.Icc (cc i) (cc (i + 1))  ⊢ (√(1 - c ^ 2) * f c) ^ 2 * q c ≤ FB j i ^ 2 * Q i
    have := abs_le.1 (B i h c k.1 k.2); have z := hq i h c k.1 k.2; /-> this : -FB j i ≤ √(1 - c ^ 2) * f c ∧ √(1 - c ^ 2) * f c ≤ FB j i;  z : 0 ≤ q c ∧ q c ≤ Q i -/ exact mul_le_mul (sq_le_sq' this.1 this.2) z.2 z.1 (sq_nonneg _)
  have K := sphere_bd c cR' cf' (S := par 4 j) (I := FI j) (IC := FC j) (IS := FS j) (w := xa r/r^2) (W := W1 j) (fun g k => by
      --> g : Space → ℝ;  k : C1 g  ⊢ (sI fun x => R (dt ez x) * g ↑x) = sI fun x => f (dt ez x) * Dz g x
      rw [RS k]; simp only [f,sum_mul,mul_assoc]; rw [sI_sum _ fun n => by have := cf n; /-> n : ℕ;  this : Continuous (f3 (t n))  ⊢ Continuous fun x => nZ n / M n * (nS n * (f3 (t n) (nS n * dt ez x) * Dz g x)) -/ fun_prop]
      --> ⊢ (∑ n ∈ range 3, nZ n / M n * sI fun x => R3 (t n) (dt (A n) x) * g ↑x) = ∑ i ∈ range 3, sI fun x => nZ i / M i * (nS i * (f3 (t i) (nS i * dt ez x) * Dz g x))
      refine sum_congr rfl fun n _ => ?_; rw [sI_mul,R3_div (t0 n) (t1 n) _ k]; congr 2; ext x; rw [A1,A2,real_inner_smul_right,Dz]; /-> n : ℕ;  x✝ : n ∈ range 3;  x : ↑S2  ⊢ f3 (t n) (nS n * dt ez x) * (nS n * ⟪tg g x, ↑ez⟫) = nS n * (f3 (t n) (nS n * dt ez x) * ⟪tg g x, ↑ez⟫) -/ ring)
    (fun l h => by
      --> l : ℕ;  h : l < 3  ⊢ (av fun c => R c * PL l c) = 0
      rw [←arch ez _]; refine (RS (eig_PL l ez).c).trans (sum_eq_zero fun n _ => ?_)
      --> n : ℕ;  x✝ : n ∈ range 3  ⊢ (nZ n / M n * sI fun x => R3 (t n) (dt (A n) x) * PL l ⟪↑ez, ↑x⟫) = 0
      rw [funk (eig_PL l ez) _ _ (cR n),R3_av (t0 n) (t1 n) h]; /-> ⊢ nZ n / M n * (0 * PL l ⟪↑ez, ↑(A n)⟫) = 0 -/ simp)
    (fun x => by
      --> x : ↑S2  ⊢ |√(1 - dt ez x ^ 2) * f (dt ez x)| ≤ par 4 j
      obtain ⟨i,h,p,q⟩ := cell_ex cc NC (C0.trans_le (dt_mem ez x).1) ((dt_mem ez x).2.trans C1'.ge) (Nat.pos_of_ne_zero fun h => by rw [h] at C1'; /-> C1' : cc 0 = 1;  h : NC = 0  ⊢ False -/ linarith)
      --> i : ℕ;  h : i < NC;  p : cc i ≤ dt ez x;  q : dt ez x ≤ cc (i + 1)
      exact (B i h _ p q).trans (PS i h))
    (by simpa [FI] using AV (fun _ => 1) (fun _ => 1) continuous_const (by simp))
    (AV _ (fun i => Q1 (cc i) (cc (i+1))) (by fun_prop) fun i _ c p q => ⟨sq_nonneg _,by
      --> i : ℕ;  x✝ : i < NC;  c : ℝ;  p : cc i ≤ c;  q : c ≤ cc (i + 1)  ⊢ c ^ 2 ≤ Q1 (cc i) (cc (i + 1))
      rcases le_total c 0 with h|h; exacts [le_max_of_le_left (by nlinarith only [p,h]),le_max_of_le_right (by nlinarith only [q,h])]⟩)
    (AV _ (fun i => 1-Q0 (cc i) (cc (i+1))) (by fun_prop) fun i h c p q => ⟨by nlinarith only [(CC i h).1.trans p,q.trans (CC i h).2.2],by
      --> i : ℕ;  h : i < NC;  c : ℝ;  p : cc i ≤ c;  q : c ≤ cc (i + 1)
      --> ⊢ 1 - c ^ 2 ≤ 1 - Q0 (cc i) (cc (i + 1))
      clear * - p q; rw [Q0,←sq_abs c]; gcongr; /-> ⊢ max 0 (max (cc i) (-cc (i + 1))) ≤ |c| -/ grind⟩)
    (by unfold W1; linarith only [ew,abs_sub_abs_le_abs_sub (xa r/r^2) (w1 j)]) (sum_nonneg fun n _ => mul_nonneg (Z0 n) (div_nonneg (sq_nonneg _) (Mp n).le)) vh (P 0 (by simp)) (P 1 (by simp)) (P 2 (by simp)) (P 3 (by simp))
  simp only [E,add_mul (∑ n∈range 3, nZ n*(1/max r (nR n)))]; slin
  --> ⊢ ((… * sI fun x => u ↑x ^ 2) + sI fun x => (xa r / r ^ 2 * dt ez x + v * PL 2 (dt ez x) + R (dt ez x)) * u ↑x ^ 2) ≤ (∑ n ∈ range 3, nZ n * (1 / max r (nR n))) * ip u u + xtra 1 j u
  refine add_le_add (by simp only [ip,sq,le_refl]) (K.trans ?_)
  change _≤xtra 1 j u; rw [show ∑ n∈range 3, nZ n*(t n^2/M n)=v from rfl]; clear_value v; generalize xa r/r^2=w at ew; clear * - ew vl vh c j0
  --> w : ℝ;  ew : |w - w1 j| ≤ e1 j  ⊢ (long)
  have n0 : nl 0 u=ip (Y 0 0) u^2 := by simp [nl,ms]
  have n2 : ip (Y 2 0) u^2≤nl 2 u := single_le_sum (f := fun m => ip (Y 2 m) u^2) (fun _ _ => sq_nonneg _) (by simp)
  simp only [Hi_n _ c]; norm_num [xtra,sum_range_succ,lam,aT,bT,dl,oz,o1,o2,j0,n0]
  generalize ip (Y 0 0) u=s at *; generalize ip (Y 1 0) u=p at *; generalize ip (Y 2 0) u=d at *
  --> s : ℝ;  n0 : nl 0 u = s ^ 2;  p d : ℝ;  n2 : d ^ 2 ≤ nl 2 u  ⊢ (long)
  have p3 : (p/√3)^2=p^2/3 := by simp [div_pow]
  have d5 : (d/√5)^2=d^2/5 := by simp [div_pow]
  obtain ⟨x,y⟩ := abs_le.1 ew
  --> x : -e1 j ≤ w - w1 j;  y : w - w1 j ≤ e1 j  ⊢ (long)
  have := nl_nn 1 u
  --> this : 0 ≤ nl 1 u  ⊢ (long)
  linear_combination (s-24*(p/√3))^2/48*x+(s+24*(p/√3))^2/48*y+24*e1 j*p3+(s-50*(d/√5))^2/100*vl+(s+50*(d/√5))^2/100*vh+25*(wh j-wl j)*d5+5*mul_le_mul_of_nonneg_left n2 (sub_nonneg.2 (vl.trans vh))+nl 1 u/5*vl+3/5*p^2*vh
end
noncomputable section
open MeasureTheory Finset Numerics
open scoped RealInnerProductSpace
def iI (a b : ℝ) (f : ℝ→ℝ) := ∫ r in a..b, f r
section
variable {a b : ℝ} {f g v d w e : ℝ→ℝ}
lemma iI_add (h : Continuous f) (k : Continuous g) : iI a b (fun x => f x+g x)=iI a b f+iI a b g := intervalIntegral.integral_add (h.intervalIntegrable _ _) (k.intervalIntegrable _ _)
lemma iI_sub (h : Continuous f) (k : Continuous g) : iI a b (fun x => f x-g x)=iI a b f-iI a b g := intervalIntegral.integral_sub (h.intervalIntegrable _ _) (k.intervalIntegrable _ _)
lemma iI_mul (c) : iI a b (fun x => c*f x)=c*iI a b f := intervalIntegral.integral_const_mul _ _
lemma iI_mul' (c:ℝ) : iI a b (HMul.hMul c)=c*((b^2-a^2)/2) := by rw [←integral_id]; /-> ⊢ iI a b (HMul.hMul c) = c * ∫ (x : ℝ) in a..b, x -/ exact iI_mul (f := fun x => x) c
lemma iI_const (c) : iI a b (fun _ => c)=(b-a)*c := by simp [iI]
lemma iI_id : iI a b (fun x => x)=(b^2-a^2)/2 := integral_id
lemma iI_sum (s) {f : ℕ→ℝ→ℝ} (h : ∀ i, Continuous (f i)) : iI a b (fun x => ∑ i∈s, f i x)=∑ i∈s, iI a b (f i) := intervalIntegral.integral_finset_sum fun i _ => (h i).intervalIntegrable _ _
open Lean.Parser.Tactic in
macro "ilin" l:(location)? : tactic => `(tactic| simp (disch := (intros; fun_prop)) only [iI_add,iI_sub,iI_mul,iI_mul',iI_const,iI_id,iI_sum] $[$l]?)
lemma iI_le (h : a≤b) (f g : ℝ→ℝ) (k : ∀ r, a<r → r<b → f r≤g r) (p : Continuous f := by fun_prop) (q : Continuous g := by fun_prop) : iI a b f≤ iI a b g :=
  intervalIntegral.integral_mono_on_of_le_Ioo h (p.intervalIntegrable _ _) (q.intervalIntegrable _ _) fun r m => k r m.1 m.2
structure Dv (v d : ℝ→ℝ) : Prop where
  h : ∀ r, HasDerivAt v (d r) r
  c : Continuous d
lemma Dv.cv (H : Dv v d) : Continuous v := continuous_iff_continuousAt.2 fun r => (H.h r).continuousAt
lemma Dv.ftc (H : Dv v d) (a b) : iI a b d=v b-v a := intervalIntegral.integral_eq_sub_of_hasDerivAt (fun r _ => H.h r) (H.c.intervalIntegrable _ _)
def DD (a b : ℝ) (d : ℝ→ℝ) := iI a b fun r => d r^2
lemma DD_nn (h : a≤b) (d) : 0≤DD a b d := intervalIntegral.integral_nonneg h fun _ _ => sq_nonneg _
lemma Dv.cs (H : Dv v d) {p q} (h : a≤p) (k : p≤q) (l : q≤b) : (v q-v p)^2≤(q-p)*DD a b d := by
  have c := H.c
  --> c : Continuous d
  rcases k.eq_or_lt with rfl|k; /-> k : p ≤ p;  l : p ≤ b  ⊢ (v p - v p) ^ 2 ≤ (p - p) * DD a b d -/ simp
  --> k : p < q
  have s := sub_pos.2 k
  --> s : 0 < q - p
  have m : DD p q d≤DD a b d := intervalIntegral.integral_mono_interval h k.le l (.of_forall fun _ => sq_nonneg _) (Continuous.intervalIntegrable (by fun_prop) _ _)
  have := iI_le k.le (fun r => 2*(v q-v p)*d r) (fun r => (v q-v p)^2/(q-p)+(q-p)*d r^2) fun r _ _ => amg s _ _
  --> this : (iI p q fun r => 2 * (v q - v p) * d r) ≤ iI p q fun r => (v q - v p) ^ 2 / (q - p) + (q - p) * d r ^ 2
  ilin at this; rw [H.ftc,mul_div_cancel₀ _ s.ne',←DD] at this; /-> this : 2 * (v q - v p) * (v q - v p) ≤ (v q - v p) ^ 2 + (q - p) * DD p q d -/ nlinarith
lemma Dv.bub (H : Dv v d) (h : a<b) : ∃ y, iI a b v=(b-a)*y ∧ ∀ r, a<r → r<b → (v r-y)^2≤(b-a)*DD a b d := by
  have K : Dv (fun r => iI a r v) v := ⟨fun r => (H.cv.integral_hasStrictDerivAt a r).hasDerivAt,H.cv⟩
  obtain ⟨c,⟨p,q⟩,e⟩ := exists_hasDerivAt_eq_slope _ v h K.cv.continuousOn fun r _ => K.h r
  --> c : ℝ;  e : v c = (iI a b v - iI a a v) / (b - a);  p : a < c;  q : c < b
  refine ⟨v c,by rw [e,mul_div_cancel₀ _ (sub_pos.2 h).ne']; simp [iI],fun r x y => ?_⟩
  --> r : ℝ;  x : a < r;  y : r < b  ⊢ (v r - v c) ^ 2 ≤ (b - a) * DD a b d
  have := DD_nn h.le d
  --> this : 0 ≤ DD a b d
  rcases le_total c r with k|k
  --> k : c ≤ r
  · exact (H.cs p.le k y.le).trans (by gcongr)
  --> k : r ≤ c
  · rw [sub_sq_comm]; /-> ⊢ (v c - v r) ^ 2 ≤ (b - a) * DD a b d -/ exact (H.cs x.le k q.le).trans (by gcongr)
lemma Dv.bi (H : Dv v d) (K : Dv w e) (h : a<b) (k) : k*iI a b (fun r => v r*w r)≤k*(iI a b v*iI a b w)/(b-a)+|k| *(b-a)^2*(DD a b d+DD a b e)/2 := by
  obtain ⟨y,p,q⟩ := H.bub h; obtain ⟨z,s,t⟩ := K.bub h
  --> y : ℝ;  p : iI a b v = (b - a) * y;  q : ∀ (r : ℝ), a < r → r < b → (v r - y) ^ 2 ≤ (b - a) * DD a b d
  --> z : ℝ;  s : iI a b w = (b - a) * z;  t : ∀ (r : ℝ), a < r → r < b → (w r - z) ^ 2 ≤ (b - a) * DD a b e
  have := H.cv; have := K.cv; have _ := sub_pos.2 h
  --> this✝ : Continuous v;  this : Continuous w;  x✝ : 0 < b - a
  have := iI_le h.le (fun r => k*(v r*w r)) (fun r => k*(y*w r+z*v r-y*z)+|k| *(b-a)*(DD a b d+DD a b e)/2) fun r m n => by
    --> r : ℝ;  m : a < r;  n : r < b
    --> ⊢ k * (v r * w r) ≤ k * (y * w r + z * v r - y * z) + |k| * (b - a) * (DD a b d + DD a b e) / 2
    linear_combination |k|/2*(q r m n+t r m n)+(v r-y+(w r-z))^2/4*le_abs_self k+(v r-y-(w r-z))^2/4*neg_le_abs k
  --> this : (iI a b fun r => k * (v r * w r)) ≤ iI a b fun r => k * (y * w r + z * v r - y * z) + |k| * (b - a) * (DD a b d + DD a b e) / 2
  ilin at this; refine this.trans_eq ?_; rw [p,s]; field_simp; /-> this : (k * iI a b fun x => v x * w x) ≤ k * (y * iI a b w + z * iI a b v - y * ((b - a) * z)) + (b - a) * (… / 2)  ⊢ k * y * z * (1 + 1 - 1) * 2 + (b - a) * |k| * (DD a b d + DD a b e) = k * y * z * 2 + (b - a) * |k| * (DD a b d + DD a b e) -/ ring
lemma Dv.ends (H : Dv v d) (h : a<b) : 2/(b-a)*((iI a b v/(b-a)-v a)^2+(v b-iI a b v/(b-a))^2)≤DD a b d := by
  obtain ⟨y,p,-⟩ := H.bub h
  --> y : ℝ;  p : iI a b v = (b - a) * y
  have := H.cv; have := H.c; have s := sub_pos.2 h
  --> this✝ : Continuous v;  this : Continuous d;  s : 0 < b - a
  have K (α β : ℝ) : 2*((α+β*(b-a))*v b-α*v a)≤2*β*((b-a)*y)+(b-a)*(α^2+(α+β*(b-a))^2)/2+DD a b d := by
    have F : Dv (fun r => (α+β*(r-a))*v r) (fun r => β*1*v r+(α+β*(r-a))*d r) := ⟨fun r => ((((hasDerivAt_id' r).sub_const a).const_mul β).const_add α).fun_mul (H.h r),by fun_prop⟩
    have := iI_le h.le (fun r => 2*(β*1*v r+(α+β*(r-a))*d r)) (fun r => 2*β*v r+α^2+(2*α*β+β^2*(b-a))*(r-a)+d r^2) fun r m n => by
      --> r : ℝ;  m : a < r;  n : r < b
      --> ⊢ 2 * (β * 1 * v r + (α + β * (r - a)) * d r) ≤ 2 * β * v r + α ^ 2 + (2 * α * β + β ^ 2 * (b - a)) * (r - a) + d r ^ 2
      linarith [sq_nonneg (α+β*(r-a)-d r),mul_nonneg (sq_nonneg β) (mul_pos (sub_pos.2 m) (sub_pos.2 n)).le]
    --> this : (iI a b fun r => 2 * (β * 1 * v r + (α + β * (r - a)) * d r)) ≤ iI a b fun r => 2 * β * v r + α ^ 2 + (2 * α * β + β ^ 2 * (b - a)) * (r - a) + d r ^ 2
    rw [iI_mul,F.ftc] at this; ilin at this; rw [p,←DD] at this; /-> this : 2 * ((α + β * (b - a)) * v b - (α + β * (a - a)) * v a) ≤ 2 * β * ((b - a) * y) + (b - a) * α ^ 2 + (2 * α * β + β ^ 2 * (b - a)) * ((b ^ 2 - a ^ 2) / 2 - (b - a) * a) + DD a b d -/ linarith
  refine le_of_eq_of_le ?_ (sub_le_iff_le_add'.2 (K (2*(y-v a)/(b-a)) (2*(v b+v a-2*y)/(b-a)^2)))
  --> ⊢ … = 2 * ((2 * (y - v a) / (b - a) + 2 * (v b + v a - 2 * y) / (b - a) ^ 2 * (b - a)) * v b - 2 * (y - v a) / (b - a) * v a) - (2 * (2 * (v b + v a - 2 * y) / (b - a) ^ 2) * ((b - a) * y) + (b - a) * ((2 * (y - v a) / (b - a)) ^ 2 + (2 * (y - v a) / (b - a) + 2 * (v b + v a - 2 * y) / (b - a) ^ 2 * (b - a)) ^ 2) / 2)
  rw [p]; field_simp; /-> ⊢ (y - v a) ^ 2 + (v b - y) ^ 2 = 2 * (v b * (y - v a + (v b + v a - 2 * y)) - v a * (y - v a)) - (2 * y * (v b + v a - 2 * y) + ((y - v a) ^ 2 + (y - v a + (v b + v a - 2 * y)) ^ 2)) -/ ring
lemma Dv.cell (H : Dv v d) (c : Continuous w) (vw : ∀ r, v r=r*w r) (a0 : 0≤a) (h : a<b) (A B : ℝ) {z} (z0 : 0≤z) (za : z=0 ∨ a=0) :
    (1/2-z*(b-a)-(max 0 (-A)+|B| *((b-a)+(a+b)/2)/2)*(b-a)^2)*DD a b d+(A-|B| *(b-a)^2/(2*((a+b)/2)))/(b-a)*iI a b v^2≤
    iI a b fun r => 1/2*d r^2+(A+B*(r-(a+b)/2))*v r^2-z*(v r*w r) := by
  obtain ⟨y,p,q⟩ := H.bub h
  --> y : ℝ;  p : iI a b v = (b - a) * y;  q : ∀ (r : ℝ), a < r → r < b → (v r - y) ^ 2 ≤ (b - a) * DD a b d
  have := H.cv; have := H.c; have s := sub_pos.2 h; have b0 := a0.trans_lt h
  --> this✝ : Continuous v;  this : Continuous d;  s : 0 < b - a;  b0 : 0 < b
  obtain ⟨η,e0,he⟩ : ∃ η, 0<η ∧ η=(a+b)/2/(b-a) := ⟨_,by positivity,rfl⟩
  refine le_of_eq_of_le ?_ (iI_le h.le (fun r => 1/2*d r^2+2*A*y*v r+B*y^2*(r-(a+b)/2)-(A*y^2+max 0 (-A)*((b-a)*DD a b d)+|B| *((b-a)/2)*(y^2/η+(1+η)*((b-a)*DD a b d))+z*DD a b d)) _ fun r m n => ?_)
  --> ⊢ … = iI a b fun r => 1 / 2 * d r ^ 2 + 2 * A * y * v r + B * y ^ 2 * (r - (a + b) / 2) - (A * y ^ 2 + max 0 (-A) * ((b - a) * DD a b d) + |B| * ((b - a) / 2) * (y ^ 2 / η + (1 + η) * ((b - a) * DD a b d)) + z * DD a b d)
  · ilin; rw [p,he,←DD]; field_simp; ring
  --> r : ℝ;  m : a < r;  n : r < b
  --> ⊢ 1 / 2 * d r ^ 2 + 2 * A * y * v r + B * y ^ 2 * (r - (a + b) / 2) - (A * y ^ 2 + max 0 (-A) * ((b - a) * DD a b d) + |B| * ((b - a) / 2) * (y ^ 2 / η + (1 + η) * ((b - a) * DD a b d)) + z * DD a b d) ≤ …
  have q := q r m n
  --> q : (v r - y) ^ 2 ≤ (b - a) * DD a b d
  have h1 : |v r^2-y^2|≤y^2/η+(1+η)*((b-a)*DD a b d) := abs_le.2 ⟨by linear_combination amg e0 y (y-v r)+(1+η)*q+2*sq_nonneg (v r-y),by linear_combination amg e0 y (v r-y)+(1+η)*q⟩
  have h2 : |B*(r-(a+b)/2)*(v r^2-y^2)|≤|B| *((b-a)/2)*(y^2/η+(1+η)*((b-a)*DD a b d)) := by
    rw [abs_mul,abs_mul]; gcongr; /-> ⊢ |r - (a + b) / 2| ≤ (b - a) / 2 -/ exact abs_le.2 ⟨by linarith,by linarith⟩
  have h3 : z*(v r*w r)≤z*DD a b d := by
    rcases za with rfl|rfl; /-> z0 : 0 ≤ 0  ⊢ 0 * (v r * w r) ≤ 0 * DD a b d -/ simp
    --> a0 : 0 ≤ 0;  h : 0 < b;  p : iI 0 b v = (b - 0) * y
    --> q✝ : ∀ (r : ℝ), 0 < r → r < b → (v r - y) ^ 2 ≤ (b - 0) * DD 0 b d;  s : 0 < b - 0
    --> he : η = (0 + b) / 2 / (b - 0);  m : 0 < r;  q : (v r - y) ^ 2 ≤ (b - 0) * DD 0 b d
    --> h1 : |v r ^ 2 - y ^ 2| ≤ y ^ 2 / η + (1 + η) * ((b - 0) * DD 0 b d)
    --> h2 : |B * (r - (0 + b) / 2) * (v r ^ 2 - y ^ 2)| ≤ |B| * ((b - 0) / 2) * (y ^ 2 / η + (1 + η) * ((b - 0) * DD 0 b d))
    --> ⊢ z * (v r * w r) ≤ z * DD 0 b d
    gcongr; have := H.cs le_rfl m.le n.le; simp only [vw] at this ⊢; apply le_of_mul_le_mul_left _ m; /-> this : (r * w r - 0 * w 0) ^ 2 ≤ (r - 0) * DD 0 b d  ⊢ r * (r * w r * w r) ≤ r * DD 0 b d -/ linarith
  linear_combination (abs_le.1 h2).1+h3+max 0 (-A)*q+(v r-y)^2*le_max_right 0 (-A)
end
def sa := √ar
lemma sa_p : 0<sa := Real.sqrt_pos.2 ar_pos
lemma sa_s : ar=sa^2 := (Real.sq_sqrt ar_pos.le).symm
lemma pol {F : Space→ℝ} (h : Integrable F) {G : ℝ→ℝ} (k : ∀ r, 0<r → G r=sI fun x => sa^2*r^2*F (r•x.1)) : IntegrableOn G (Set.Ioi 0) ∧ ∫ y, F y=∫ r in Set.Ioi 0, G r := by
  have m := (volume : Measure Space).measurePreserving_homeomorphUnitSphereProd
  --> m : MeasurePreserving (⇑(homeomorphUnitSphereProd Space)) (Measure.comap Subtype.val volume) (volume.toSphere.prod (Measure.volumeIoiPow (Module.finrank ℝ Space - 1)))
  have z : MeasurableSet ({0}ᶜ : Set Space) := by simp
  let P (p : S2×Set.Ioi (0:ℝ)) := F (p.2.1•p.1.1)
  have e (x) : P (homeomorphUnitSphereProd Space x)=F x := congrArg (fun x => F x.1) ((homeomorphUnitSphereProd Space).symm_apply_apply x)
  rw [show Module.finrank ℝ Space-1=2 by simp] at m
  --> m : MeasurePreserving (⇑(homeomorphUnitSphereProd Space)) (Measure.comap Subtype.val volume) (volume.toSphere.prod (Measure.volumeIoiPow 2))
  have I := (m.integrable_comp_emb (g := P) (Homeomorph.measurableEmbedding _)).1 (by simp only [Function.comp_def,e]; /-> ⊢ Integrable (fun x => F ↑x) (Measure.comap Subtype.val volume) -/ exact (integrableOn_iff_comap_subtypeVal z).1 h.integrableOn)
  --> I : Integrable P (volume.toSphere.prod (Measure.volumeIoiPow 2))
  have E := m.integral_comp (Homeomorph.measurableEmbedding _) P
  --> E : ∫ (x : ↑{0}ᶜ), P ((homeomorphUnitSphereProd Space) x) ∂Measure.comap Subtype.val volume = ∫ (y : ↑(Metric.sphere 0 1) × ↑(Set.Ioi 0)), P y ∂volume.toSphere.prod (Measure.volumeIoiPow 2)
  simp only [e] at E; rw [integral_subtype_comap z,restrict_compl_singleton,integral_prod_symm _ I] at E
  --> E : ∫ (x : Space), F x ∂volume = ∫ (y : ↑(Set.Ioi 0)), ∫ (x : ↑S2), P (x, y) ∂volume.toSphere ∂Measure.volumeIoiPow 2
  have I := I.integral_prod_right
  --> I : Integrable (fun y => ∫ (x : ↑S2), P (x, y) ∂volume.toSphere) (Measure.volumeIoiPow 2)
  have g (r : Set.Ioi (0:ℝ)) : (r.1^2).toNNReal•∫ x, P (x,r) ∂(volume : Measure Space).toSphere=G r := by
    have := sa_p; rw [k r r.2,sI_mul,NNReal.smul_def,Real.coe_toNNReal _ (sq_nonneg _),sI,sa_s,σ0,smul_eq_mul]; simp only [P]; /-> this : 0 < sa  ⊢ ↑r ^ 2 * ∫ (x : ↑(Metric.sphere 0 1)), F (↑r • ↑x) ∂volume.toSphere = sa ^ 2 * ↑r ^ 2 * ((∫ (x : ↑S2), F (↑r • ↑x) ∂volume.toSphere) / sa ^ 2) -/ field_simp
  simp only [Measure.volumeIoiPow,ENNReal.ofReal] at I E
  --> E : ∫ (x : Space), F x ∂volume = ∫ (y : ↑(Set.Ioi 0)), … ∂(Measure.comap Subtype.val volume).withDensity fun r => ↑(↑r ^ 2).toNNReal
  --> I : Integrable … ((Measure.comap Subtype.val volume).withDensity fun r => ↑(↑r ^ 2).toNNReal)
  rw [integrable_withDensity_iff_integrable_smul (by fun_prop)] at I
  --> I : Integrable (fun x => (↑x ^ 2).toNNReal • ∫ (x_1 : ↑S2), P (x_1, x) ∂volume.toSphere) (Measure.comap Subtype.val volume)
  rw [integral_withDensity_eq_integral_smul (by fun_prop)] at E
  --> E : ∫ (x : Space), F x ∂volume = ∫ (x : ↑(Set.Ioi 0)), (↑x ^ 2).toNNReal • ∫ (x_1 : ↑S2), P (x_1, x) ∂volume.toSphere ∂Measure.comap Subtype.val volume
  simp only [g] at I E
  --> I : Integrable (fun x => G ↑x) (Measure.comap Subtype.val volume)
  --> E : ∫ (x : Space), F x ∂volume = ∫ (x : ↑(Set.Ioi 0)), G ↑x ∂Measure.comap Subtype.val volume
  exact ⟨(integrableOn_iff_comap_subtypeVal measurableSet_Ioi).2 I,E.trans (integral_subtype_comap measurableSet_Ioi G)⟩
@[fun_prop] lemma sI_c {F : ℝ→S2→ℝ} (h : Continuous ↿F) : Continuous fun r => sI (F r) := by
  have := continuous_parametric_integral_of_continuous (μ := σ0) (f := F) h isCompact_univ
  --> this : Continuous fun x => ∫ (y : ↑S2) in Set.univ, F x y ∂σ0
  simp only [Measure.restrict_univ] at this; /-> this : Continuous fun x => ∫ (y : ↑S2), F x y ∂σ0 -/ exact this.div_const _
structure HR : Prop where
  z : rr 0=0
  o : rr 1<0.001
  l : 3≤NL
  j : 0<J
  m : ∀ j<J, rr j<rr (j+1)
lemma HR.mono (H : HR) {i j} (h : i≤j) (k : j≤J) : rr i≤rr j := by
  induction j,h using Nat.le_induction with
  --> k : i ≤ J  ⊢ rr i ≤ rr i
  | base => rfl
  --> n : ℕ;  hmn✝ : i ≤ n;  ih : n ≤ J → rr i ≤ rr n;  k : n + 1 ≤ J  ⊢ rr i ≤ rr (n + 1)
  | succ n _ ih => exact (ih (by omega)).trans (H.m n k).le
lemma HR.nn (H : HR) {j} (k : j≤J) : 0≤rr j := H.z ▸ H.mono (Nat.zero_le _) k
lemma HR.pos (H : HR) {j} (k : j≤J) (n : j≠0) : 0<rr j := (H.z ▸ H.m 0 H.j).trans_le (H.mono (by omega) k)
def VV (u : Space→ℝ) (r:ℝ) (x : Space) := sa*r*u (r•x)
def VD (u : Space→ℝ) (r:ℝ) (x : Space) := sa*(u (r•x)+r*fderiv ℝ u (r•x) x)
abbrev cI (j:ℕ) := iI (rr j) (rr (j+1))
def vv (u l m r) := ip (Y l m) (VV u r)
def vd (u l m r) := ip (Y l m) (VD u r)
def vw (u : Space→ℝ) (l m) (r:ℝ) := ip (Y l m) fun x => sa*u (r•x)
def XX (u l m j) := cI j (vv u l m)
def nV (u r) := ip (VV u r) (VV u r)
lemma vv_w (u l m r) : vv u l m r=r*vw u l m r := by rw [vw,ip,←sI_mul]; /-> ⊢ vv u l m r = sI fun x => r * (Y l m ↑x * (sa * u (r • ↑x))) -/ exact sI_eq _ fun x => by unfold VV; /-> x : ↑S2  ⊢ Y l m ↑x * (sa * r * u (r • ↑x)) = r * (Y l m ↑x * (sa * u (r • ↑x))) -/ ring
lemma u_d {u : Space→ℝ} (c : C1 u) (r:ℝ) (x : Space) : HasDerivAt (fun r:ℝ => u (r•x)) (fderiv ℝ u (r•x) x) r :=
  ((c.differentiable one_ne_zero _).hasFDerivAt.comp_hasDerivAt r ((hasDerivAt_id' r).smul_const x)).congr_deriv (by simp)
lemma vv_d {u} (c : C1 u) (l m) : Dv (vv u l m) (vd u l m) := by
  have := c.continuous_fderiv one_ne_zero
  --> this : Continuous (fderiv ℝ u)
  unfold vv vd ip VV VD
  --> ⊢ Dv (fun r => sI fun x => Y l m ↑x * (sa * r * u (r • ↑x))) fun r => sI fun x => Y l m ↑x * (sa * (u (r • ↑x) + r * (fderiv ℝ u (r • ↑x)) ↑x))
  exact ⟨sI_deriv (by intro; fun_prop) (by fun_prop) fun r x => ((((hasDerivAt_id' r).const_mul sa).fun_mul (u_d c r x)).const_mul _).congr_deriv (by ring),by fun_prop⟩
def er (s) (u : Space→ℝ) (r:ℝ) := 1/2*ip (VD u r) (VD u r)+1/(2*r^2)*en (VV u r) (VV u r)-sI (fun x => nW s (r•x.1)*VV u r x^2)-mu s*nV u r
lemma er_int {s} (hs : s<2) {u} (c : C1 u) (k : HasCompactSupport u) : IntegrableOn (er s u) (Set.Ioi 0) ∧ (∫ y, kin u y)-(∫ y, Vn (nuc s) y*u y^2)-mu s*(∫ y, u y^2)=∫ r in Set.Ioi 0, er s u r := by
  have dc := c.continuous_fderiv one_ne_zero
  --> dc : Continuous (fderiv ℝ u)
  have n : Nice fun y => u y^2 := .cont (by fun_prop) (k.comp_left (g := fun t:ℝ => t^2) (by simp))
  let B (r:ℝ) := sI fun x => sa^2*r*u (r•x.1)^2
  let D (r:ℝ) := sI fun x => sa^2*(u (r•x.1)^2+2*r*u (r•x.1)*fderiv ℝ u (r•x.1) x.1)
  have F : Dv B D := ⟨sI_deriv (by intro; fun_prop) (by fun_prop) fun r x => (((hasDerivAt_id' r).const_mul _).fun_mul ((u_d c r x).fun_pow 2)).congr_deriv (by simp; ring),by fun_prop⟩
  obtain ⟨R,r0,hR⟩ := cs_iff.1 k
  --> R : ℝ;  r0 : 0 ≤ R;  hR : ∀ (x : Space), u x ≠ 0 → ‖x‖ ≤ R
  have z (r:ℝ) (h : R<‖r‖) (x:S2) : u (r•x.1)=0 := by contrapose! h; /-> h : u (r • ↑x) ≠ 0  ⊢ ‖r‖ ≤ R -/ simpa [norm_smul] using hR _ h
  have sB : HasCompactSupport B := cs_iff.2 ⟨R,r0,fun r h => by contrapose! h; simp only [B,z r h]; /-> r : ℝ;  h : R < ‖r‖  ⊢ (sI fun x => sa ^ 2 * r * 0 ^ 2) = 0 -/ simp⟩
  have sD : HasCompactSupport D := cs_iff.2 ⟨R,r0,fun r h => by contrapose! h; simp only [D,z r h]; /-> r : ℝ;  h : R < ‖r‖  ⊢ (sI fun x => sa ^ 2 * (0 ^ 2 + 2 * r * 0 * (fderiv ℝ u (r • ↑x)) ↑x)) = 0 -/ simp⟩
  have iD : IntegrableOn D (Set.Ioi 0) := (F.c.integrable_of_hasCompactSupport sD).integrableOn
  have eD := integral_Ioi_of_hasDerivAt_of_tendsto' (fun r _ => F.h r) iD (sB.is_zero_at_infty.mono_left atTop_le_cocompact)
  --> eD : ∫ (x : ℝ) in Set.Ioi 0, D x = 0 - B 0
  obtain ⟨i1,e1⟩ := pol (F := kin u) (integrable_finset_sum _ fun i _ => Continuous.integrable_of_hasCompactSupport (by fun_prop) ((k.fderiv_apply ℝ _).comp_left (g := fun t:ℝ => t^2/2) (by simp)))
    (G := fun r => 1/2*ip (VD u r) (VD u r)+1/(2*r^2)*en (VV u r) (VV u r)-1/2*D r) fun r h => by
      --> r : ℝ;  h : 0 < r
      --> ⊢ 1 / 2 * ip (VD u r) (VD u r) + 1 / (2 * r ^ 2) * en (VV u r) (VV u r) - 1 / 2 * D r = sI fun x => sa ^ 2 * r ^ 2 * kin u (r • ↑x)
      have cV : C1 (VV u r) := by unfold VV; /-> ⊢ C1 fun x => sa * r * u (r • x) -/ fun_prop
      trans sI fun x => 1/2*(VD u r x*VD u r x)+1/(2*r^2)*⟪tg (VV u r) x,tg (VV u r) x⟫-1/2*(sa^2*(u (r•x.1)^2+2*r*u (r•x.1)*fderiv ℝ u (r•x.1) x.1))
      --> ⊢ … = sI fun x => 1 / 2 * (VD u r ↑x * VD u r ↑x) + 1 / (2 * r ^ 2) * ⟪tg (VV u r) x, tg (VV u r) x⟫ - 1 / 2 * (sa ^ 2 * (u (r • ↑x) ^ 2 + 2 * r * u (r • ↑x) * (fderiv ℝ u (r • ↑x)) ↑x))
      · simp only [ip,en,D,VD]; slin
      --> ⊢ (sI fun x => 1 / 2 * (VD u r ↑x * VD u r ↑x) + 1 / (2 * r ^ 2) * ⟪tg (VV u r) x, tg (VV u r) x⟫ - 1 / 2 * (sa ^ 2 * (u (r • ↑x) ^ 2 + 2 * r * u (r • ↑x) * (fderiv ℝ u (r • ↑x)) ↑x))) = …
      refine sI_eq _ fun x => ?_
      --> x : ↑S2  ⊢ … = sa ^ 2 * r ^ 2 * kin u (r • ↑x)
      have d : fderiv ℝ (VV u r) x.1=_ := (((c.differentiable one_ne_zero _).hasFDerivAt.comp x.1 ((hasFDerivAt_id x.1).const_smul r)).const_mul (sa*r)).fderiv
      --> d : fderiv ℝ (VV u r) ↑x = (sa * r) • fderiv ℝ u ((r • id) ↑x) ∘SL (r • ContinuousLinearMap.id ℝ Space)
      have p (v : Space) : ⟪v,v⟫=∑ k, ⟪v,ev k⟫^2 := by simp only [inn3]; /-> ⊢ v.ofLp 0 * v.ofLp 0 + v.ofLp 1 * v.ofLp 1 + v.ofLp 2 * v.ofLp 2 = ∑ x, (v.ofLp 0 * (ev x).ofLp 0 + v.ofLp 1 * (ev x).ofLp 1 + v.ofLp 2 * (ev x).ofLp 2) ^ 2 -/ simp [Fin.sum_univ_three,ev,sq]
      have q : x.1=x.1 0•ev 0+x.1 1•ev 1+x.1 2•ev 2 := by ext i; /-> i : Fin 3  ⊢ (↑x).ofLp i = ((↑x).ofLp 0 • ev 0 + (↑x).ofLp 1 • ev 1 + (↑x).ofLp 2 • ev 2).ofLp i -/ fin_cases i <;> simp [ev]
      have q := congrArg (fderiv ℝ u (r•x.1)) q
      --> q : (fderiv ℝ u (r • ↑x)) ↑x = (fderiv ℝ u (r • ↑x)) (… + (↑x).ofLp 2 • ev 2)
      have e := dt_self x; rw [dt,inn3] at e
      --> e : (↑x).ofLp 0 * (↑x).ofLp 0 + (↑x).ofLp 1 * (↑x).ofLp 1 + (↑x).ofLp 2 * (↑x).ofLp 2 = 1
      rw [p]; simp only [tg_in,d,VD,kin]; simp [Fin.sum_univ_three,inn3,ev] at q ⊢
      --> q : (fderiv ℝ u (r • ↑x)) ↑x = (↑x).ofLp 0 * (fderiv ℝ u (r • ↑x)) (EuclideanSpace.single 0 1) + (↑x).ofLp 1 * (fderiv ℝ u (r • ↑x)) (EuclideanSpace.single 1 1) + (↑x).ofLp 2 * (fderiv ℝ u (r • ↑x)) (EuclideanSpace.single 2 1)
      --> ⊢ (long)
      simp only [ev] at *; generalize fderiv ℝ u (r•x.1) x.1=z at q ⊢; field_simp; linear_combination sa^2*r^2*(z^2*e+2*z*q)
  --> i1 : IntegrableOn (fun r => 1 / 2 * ip (VD u r) (VD u r) + 1 / (2 * r ^ 2) * en (VV u r) (VV u r) - 1 / 2 * D r) (Set.Ioi 0) volume
  --> e1 : ∫ (y : Space), kin u y = ∫ (r : ℝ) in Set.Ioi 0, 1 / 2 * ip (VD u r) (VD u r) + 1 / (2 * r ^ 2) * en (VV u r) (VV u r) - 1 / 2 * D r
  obtain ⟨i2,e2⟩ := pol (Vn_int (p := fun y => y) (cou1 n.b n.int) (nuc s)) (G := fun r => sI fun x => nW s (r•x.1)*VV u r x^2) fun r _ => sI_eq _ fun x => by
    --> r : ℝ;  x✝ : 0 < r;  x : ↑S2
    --> ⊢ nW s (r • ↑x) * VV u r ↑x ^ 2 = sa ^ 2 * r ^ 2 * (Vn (nuc s) (r • ↑x) * u (r • ↑x) ^ 2)
    rw [show Vn (nuc s) (r•x.1)=nW s (r•x.1) from Vn_eq hs _,VV]; /-> ⊢ nW s (r • ↑x) * (sa * r * u (r • ↑x)) ^ 2 = sa ^ 2 * r ^ 2 * (nW s (r • ↑x) * u (r • ↑x) ^ 2) -/ ring
  --> i2 : IntegrableOn (fun r => sI fun x => nW s (r • ↑x) * VV u r ↑x ^ 2) (Set.Ioi 0) volume
  --> e2 : ∫ (y : Space), Vn (nuc s) y * u y ^ 2 = ∫ (r : ℝ) in Set.Ioi 0, sI fun x => nW s (r • ↑x) * VV u r ↑x ^ 2
  obtain ⟨i3,e3⟩ := pol n.int (G := nV u) fun r _ => sI_eq _ fun x => by rw [VV]; /-> r : ℝ;  x✝ : 0 < r;  x : ↑S2  ⊢ sa * r * u (r • ↑x) * (sa * r * u (r • ↑x)) = sa ^ 2 * r ^ 2 * u (r • ↑x) ^ 2 -/ ring
  --> i3 : IntegrableOn (nV u) (Set.Ioi 0) volume
  --> e3 : ∫ (y : Space), u y ^ 2 = ∫ (r : ℝ) in Set.Ioi 0, nV u r
  have j1 := Integrable.sub i1 i2; have j2 := j1.sub (i3.const_mul (mu s)); have j3 := iD.const_mul (1/2)
  --> j1 : Integrable ((fun r => 1 / 2 * ip (VD u r) (VD u r) + 1 / (2 * r ^ 2) * en (VV u r) (VV u r) - 1 / 2 * D r) - fun r => sI fun x => nW s (r • ↑x) * VV u r ↑x ^ 2) (volume.restrict (Set.Ioi 0))
  --> j2 : Integrable (((fun r => 1 / 2 * ip (VD u r) (VD u r) + 1 / (2 * r ^ 2) * en (VV u r) (VV u r) - 1 / 2 * D r) - fun r => sI fun x => nW s (r • ↑x) * VV u r ↑x ^ 2) - fun x => mu s * nV u x) (volume.restrict (Set.Ioi 0))
  --> j3 : Integrable (fun x => 1 / 2 * D x) (volume.restrict (Set.Ioi 0))
  have E := integral_add' j2 j3
  rw [integral_sub' j1 (i3.const_mul _),integral_sub' i1 i2,integral_const_mul,integral_const_mul,←e1,←e2,←e3,eD,show B 0=0 by simp [B]] at E
  --> E : ∫ (a : ℝ) in Set.Ioi 0, ((((fun r => 1 / 2 * ip (VD u r) (VD u r) + 1 / (2 * r ^ 2) * en (VV u r) (VV u r) - 1 / 2 * D r) - fun r => sI fun x => nW s (r • ↑x) * VV u r ↑x ^ 2) - fun x => mu s * nV u x) + fun x => 1 / 2 * D x) a = (((∫ (y : Space), kin u y) - ∫ (y : Space), Vn (nuc s) y * u y ^ 2) - mu s * ∫ (y : Space), u y ^ 2) + 1 / 2 * (0 - 0)
  refine ⟨(j2.add j3).congr (.of_forall fun r => by simp only [er,Pi.add_apply,Pi.sub_apply]; ring),Eq.trans (by ring) (E.symm.trans (congrArg _ (funext fun r => ?_)))⟩
  --> r : ℝ
  --> ⊢ ((((fun r => 1 / 2 * ip (VD u r) (VD u r) + 1 / (2 * r ^ 2) * en (VV u r) (VV u r) - 1 / 2 * D r) - fun r => sI fun x => nW s (r • ↑x) * VV u r ↑x ^ 2) - fun x => mu s * nV u x) + fun x => 1 / 2 * D x) r = er s u r
  simp only [er,Pi.add_apply,Pi.sub_apply]; /-> ⊢ (… - …) - mu s * nV u r + 1 / 2 * D r = (1 / 2 * ip (VD u r) (VD u r) + 1 / (2 * r ^ 2) * en (VV u r) (VV u r) - sI fun x => nW s (r • ↑x) * VV u r ↑x ^ 2) - mu s * nV u r -/ ring
lemma nW_le (s:ℕ) {r ρ : ℝ} (r0 : 0<r) (p : 0<ρ) (h : ∀ n, ρ≤|r-s*nR n|) {u : Space→ℝ} (c : C1 u) : sI (fun x => nW s (r•x.1)*u x^2)≤21/ρ*ip u u := by
  have Z0 (n) : 0≤nZ n := by unfold nZ; positivity
  rw [ip,←sI_mul]; refine div_le_div_of_nonneg_right (integral_mono_of_nonneg (.of_forall fun x => mul_nonneg (sum_nonneg fun n _ => mul_nonneg (Z0 n) (by positivity)) (sq_nonneg _)) (sint (by fun_prop)) (.of_forall fun x => ?_)) ar_pos.le
  --> x : ↑S2  ⊢ (fun x => nW s (r • ↑x) * u ↑x ^ 2) x ≤ (fun x => 21 / ρ * (u ↑x * u ↑x)) x
  simp only [←sq]; gcongr; trans ∑ n∈range 3, nZ n*(1/ρ)
  --> ⊢ nW s (r • ↑x) ≤ ∑ n ∈ range 3, nZ n * (1 / ρ)
  · refine sum_le_sum fun n _ => mul_le_mul_of_nonneg_left (one_div_le_one_div_of_le p ((h n).trans (le_of_eq_of_le ?_ (abs_norm_sub_norm_le _ _)))) (Z0 n)
    --> n : ℕ;  x✝ : n ∈ range 3  ⊢ |r - ↑s * nR n| = |‖r • ↑x‖ - ‖(↑s * nS n * nR n) • ↑ez‖|
    simp [norm_smul,abs_of_pos r0,abs_of_pos (show 0<nR n by linarith [(nR_p n).1]),show |nS n|=1 by unfold nS; /-> ⊢ |if n = 0 then 1 else -1| = 1 -/ split_ifs <;> simp]
  --> ⊢ ∑ n ∈ range 3, nZ n * (1 / ρ) ≤ 21 / ρ
  · norm_num [sum_range_succ,nZ]; apply le_of_eq; /-> ⊢ 8 * ρ⁻¹ + 7 * ρ⁻¹ + 6 * ρ⁻¹ = 21 / ρ -/ ring
lemma nW_bd (H : HR) (M : HM) {s j} (hs : s<2) (hj : j<J) {r} (ra : rr j<r) (rb : r≤rr (j+1)) (ne : ∀ n, r≠nR n) {u : Space→ℝ} (c : C1 u) :
    sI (fun x => nW s (r•x.1)*u x^2)≤(v0 s j+v1 s j*(r-rm j)+zz j/r)*ip u u+xtra s j u := by
  have r0 := (H.nn hj.le).trans_lt ra
  --> r0 : 0 < r
  by_cases j0 : j=0
  --> j0 : j = 0
  · subst j0; refine (nW_le s r0 r0 (fun n => ?_) c).trans (by simp [v0,v1,zz,xtra,aT,bT,dl,oz,o1,o2])
    --> hj : 0 < J;  ra : rr 0 < r;  rb : r ≤ rr (0 + 1);  n : ℕ  ⊢ r ≤ |r - ↑s * nR n|
    interval_cases s; simp [le_abs_self]; refine le_abs.2 (.inr ?_); push_cast; /-> hs : 1 < 2  ⊢ r ≤ -(r - 1 * nR n) -/ linarith [H.o,(nR_p n).1]
  --> j0 : ¬j = 0
  have a0 := H.pos hj.le j0; have b0 := r0.trans_le rb
  --> a0 : 0 < rr j;  b0 : 0 < rr (j + 1)
  trans (∑ n∈range 3, nZ n*(1/max r (s*nR n)))*ip u u+xtra s j u
  --> ⊢ (sI fun x => nW s (r • ↑x) * u ↑x ^ 2) ≤ (∑ n ∈ range 3, nZ n * (1 / max r (↑s * nR n))) * ip u u + xtra s j u
  · interval_cases s
    --> hs : 0 < 2
    --> ⊢ (sI fun x => nW 0 (r • ↑x) * u ↑x ^ 2) ≤ (∑ n ∈ range 3, nZ n * (1 / max r (↑0 * nR n))) * ip u u + xtra 0 j u
    · refine (nW_le 0 r0 r0 (by simp [le_abs_self]) c).trans_eq ?_; norm_num [xtra,aT,bT,dl,oz,o1,o2,r0.le,sum_range_succ,nZ]; left; /-> ⊢ 21 / r = 8 * r⁻¹ + 7 * r⁻¹ + 6 * r⁻¹ -/ ring
    --> hs : 1 < 2
    --> ⊢ (sI fun x => nW 1 (r • ↑x) * u ↑x ^ 2) ≤ (∑ n ∈ range 3, nZ n * (1 / max r (↑1 * nR n))) * ip u u + xtra 1 j u
    · simpa using mol_bd M hj j0 a0 ra.le rb ne c
  --> ⊢ (∑ n ∈ range 3, nZ n * (1 / max r (↑s * nR n))) * ip u u + xtra s j u ≤ …
  refine add_le_add (mul_le_mul_of_nonneg_right ?_ (ip_nn u)) le_rfl
  --> ⊢ ∑ n ∈ range 3, nZ n * (1 / max r (↑s * nR n)) ≤ v0 s j + v1 s j * (r - rm j) + zz j / r
  simp only [v0,v1,zz,j0,if_false,Nat.cast_zero,zero_div,add_zero,sum_mul,←sum_add_distrib,mul_assoc,←mul_add]
  --> ⊢ … ≤ ∑ x ∈ range 3, nZ x * ((if rr j < ↑s * nR x then 1 / (↑s * nR x) else rm j / (rr j * rr (j + 1))) + (if rr j < ↑s * nR x then 0 else -1 / (rr j * rr (j + 1))) * (r - rm j))
  refine sum_le_sum fun n _ => mul_le_mul_of_nonneg_left ?_ (by unfold nZ; /-> n : ℕ;  x✝ : n ∈ range 3  ⊢ 0 ≤ ↑(if n = 0 then 8 else if n = 1 then 7 else 6) -/ positivity)
  --> n : ℕ;  x✝ : n ∈ range 3
  --> ⊢ 1 / max r (↑s * nR n) ≤ (if rr j < ↑s * nR n then 1 / (↑s * nR n) else rm j / (rr j * rr (j + 1))) + (if rr j < ↑s * nR n then 0 else -1 / (rr j * rr (j + 1))) * (r - rm j)
  split_ifs with h
  --> h : rr j < ↑s * nR n  ⊢ 1 / max r (↑s * nR n) ≤ 1 / (↑s * nR n) + 0 * (r - rm j)
  · rw [zero_mul,add_zero]; /-> ⊢ 1 / max r (↑s * nR n) ≤ 1 / (↑s * nR n) -/ exact one_div_le_one_div_of_le (a0.trans h) (le_max_right _ _)
  --> h : ¬rr j < ↑s * nR n
  --> ⊢ 1 / max r (↑s * nR n) ≤ rm j / (rr j * rr (j + 1)) + -1 / (rr j * rr (j + 1)) * (r - rm j)
  · rw [max_eq_left (by linarith),rm]; field_simp; /-> ⊢ rr j * rr (j + 1) * 2 ≤ r * (rr j + rr (j + 1) + -(r * 2 - (rr j + rr (j + 1)))) -/ nlinarith
structure HO (s:ℕ) : Prop where
  k : ∀ l<NL, ∀ j<J, 0<kap s l j
  t : ∀ j<J, aT s j≤1/(2*rr (j+1)^2) ∧ 0≤(ll NL/2-zz j*rr (j+1))/rr (j+1)^2-ll NL*aT s j-bT s j-v0 s j-|v1 s j| *hh j/2+UU s j-mu s
  r : 1≤rr J
  m : 21/(rr J-0.04)+mu s≤0
lemma zz_nn (j) : 0≤zz j := by unfold zz; /-> ⊢ 0 ≤ ↑(if j = 0 then 21 else 0) -/ positivity
lemma er_bd (H : HR) (M : HM) {s j} (O : HO s) (hs : s<2) (hj : j<J) {r} (ra : rr j<r) (rb : r≤rr (j+1)) (ne : ∀ n, r≠nR n) {u} (c : C1 u) :
    ∑ l∈range NL, ∑ m∈ms l, (1/2*vd u l m r^2+(PA s l j+PB s l j*(r-rm j))*vv u l m r^2-zz j*(vv u l m r*vw u l m r))
    -(oz s j*(vv u 1 0 r*vv u 1 0 r)+2*o1 s j*(vv u 0 0 r*vv u 1 0 r)+2*o2 s j*(vv u 0 0 r*vv u 2 0 r))-UU s j*nV u r≤er s u r := by
  have a0 := H.nn hj.le; have r0 := a0.trans_lt ra; have b0 := r0.trans_le rb
  --> a0 : 0 ≤ rr j;  r0 : 0 < r;  b0 : 0 < rr (j + 1)
  have cV : C1 (VV u r) := by unfold VV; fun_prop
  have dc := c.continuous_fderiv one_ne_zero
  --> dc : Continuous (fderiv ℝ u)
  have B := bessel (u := VD u r) (by unfold VD; fun_prop) NL
  --> B : ∑ l ∈ range NL, nl l (VD u r) ≤ ip (VD u r) (VD u r)
  have W := nW_bd H M hs hj ra rb ne cV
  --> W : (sI fun x => nW s (r • ↑x) * VV u r ↑x ^ 2) ≤ (v0 s j + v1 s j * (r - rm j) + zz j / r) * ip (VV u r) (VV u r) + xtra s j (VV u r)
  obtain ⟨t1,t2⟩ := O.t j hj
  --> t1 : aT s j ≤ 1 / (2 * rr (j + 1) ^ 2)
  --> t2 : 0 ≤ (ll NL / 2 - zz j * rr (j + 1)) / rr (j + 1) ^ 2 - ll NL * aT s j - bT s j - v0 s j - |v1 s j| * hh j / 2 + UU s j - mu s
  have P := mul_le_mul_of_nonneg_left (poinc cV NL) (show 0≤1/(2*r^2)-aT s j from sub_nonneg.2 (t1.trans (by gcongr)))
  --> P : (1 / (2 * r ^ 2) - aT s j) * (lam NL * (ip (VV u r) (VV u r) - ∑ l ∈ range NL, nl l (VV u r))) ≤ (1 / (2 * r ^ 2) - aT s j) * (en (VV u r) (VV u r) - ∑ l ∈ range NL, lam l * nl l (VV u r))
  have T : 0≤lam NL*(1/(2*r^2)-aT s j)-(v0 s j+v1 s j*(r-rm j)+zz j/r+bT s j-UU s j+mu s) := by
    have h1 : v1 s j*(r-rm j)≤|v1 s j| *(hh j/2) := (le_abs_self _).trans (by rw [abs_mul]; gcongr; unfold rm hh; /-> ⊢ |r - (rr j + rr (j + 1)) / 2| ≤ (rr (j + 1) - rr j) / 2 -/ exact abs_le.2 ⟨by linarith,by linarith⟩)
    have l3 := lam_mono.monotone H.l; rw [lam] at l3; norm_num at l3
    --> l3 : 12 ≤ lam NL
    have z := zz_nn j
    --> z : 0 ≤ zz j
    have h2 : (lam NL/2-zz j*rr (j+1))/rr (j+1)^2≤(lam NL/2-zz j*r)/r^2 := by
      gcongr; unfold zz; split_ifs with h <;> push_cast; subst h; linarith [H.o]; /-> h : ¬j = 0  ⊢ 0 ≤ lam NL / 2 - 0 * r -/ linarith
    rw [show (lam NL/2-zz j*r)/r^2=lam NL*(1/(2*r^2))-zz j/r by field_simp] at h2; rw [show ll NL=lam NL from rfl] at t2; /-> t2 : 0 ≤ (lam NL / 2 - zz j * rr (j + 1)) / rr (j + 1) ^ 2 - lam NL * aT s j - bT s j - v0 s j - |v1 s j| * hh j / 2 + UU s j - mu s;  h2 : (lam NL / 2 - zz j * rr (j + 1)) / rr (j + 1) ^ 2 ≤ lam NL * (1 / (2 * r ^ 2)) - zz j / r -/ linarith
  have T := mul_le_mul_of_nonneg_left (bessel cV.continuous NL) T
  --> T : (lam NL * (1 / (2 * r ^ 2) - aT s j) - …) * ∑ l ∈ range NL, nl l (VV u r) ≤ (lam NL * (1 / (2 * r ^ 2) - aT s j) - (v0 s j + v1 s j * (r - rm j) + zz j / r + bT s j - UU s j + mu s)) * ip (VV u r) (VV u r)
  rw [xtra,sum_subset (range_mono H.l) (fun l _ h => by simp at h; simp [dl,h])] at W
  --> W : … ≤ … + (aT s j * en (VV u r) (VV u r) + bT s j * ip (VV u r) (VV u r) + ∑ x ∈ range NL, dl s x j * nl x (VV u r) + (oz s j * (ip (Y 1 0) (VV u r) * ip (Y 1 0) (VV u r)) + 2 * o1 s j * (ip (Y 0 0) (VV u r) * ip (Y 1 0) (VV u r)) + 2 * o2 s j * (ip (Y 0 0) (VV u r) * ip (Y 2 0) (VV u r))))
  have C : ∑ l∈range NL, ∑ m∈ms l, (1/2*vd u l m r^2+(PA s l j+PB s l j*(r-rm j))*vv u l m r^2-zz j*(vv u l m r*vw u l m r))≤
      1/2*∑ l∈range NL, nl l (VD u r)+(1/(2*r^2)-aT s j)*∑ l∈range NL, lam l*nl l (VV u r)-(v0 s j+v1 s j*(r-rm j)+zz j/r+bT s j-UU s j+mu s)*∑ l∈range NL, nl l (VV u r)-∑ l∈range NL, dl s l j*nl l (VV u r) := by
    simp only [nl,mul_sum,←sum_add_distrib,←sum_sub_distrib,←vv.eq_1,←vd.eq_1]; refine sum_le_sum fun l _ => sum_le_sum fun m _ => ?_
    --> l : ℕ;  x✝¹ : l ∈ range NL;  m : ℕ;  x✝ : m ∈ ms l
    --> ⊢ … - zz j * (vv u l m r * vw u l m r) ≤ 1 / 2 * vd u l m r ^ 2 + (1 / (2 * r ^ 2) - aT s j) * (lam l * vv u l m r ^ 2) - … * vv u l m r ^ 2 - dl s l j * vv u l m r ^ 2
    have : (if j=0 then 0 else 1/(2*rm j^2))+(if j=0 then 0 else -1/rm j^3)*(r-rm j)≤1/(2*r^2) := by
      split_ifs; simp; /-> h✝ : j = 0  ⊢ 0 ≤ r ^ 2 -/ positivity
      --> h✝ : ¬j = 0  ⊢ 1 / (2 * rm j ^ 2) + -1 / rm j ^ 3 * (r - rm j) ≤ 1 / (2 * r ^ 2)
      have : 0<rm j := by unfold rm; /-> ⊢ 0 < (rr j + rr (j + 1)) / 2 -/ positivity
      field_simp; /-> ⊢ r ^ 2 * (rm j + -(2 * (r - rm j))) ≤ rm j ^ 3 -/ linarith [show 0≤(r-rm j)^2*(2*r+rm j) by positivity]
    rw [show vw u l m r=vv u l m r/r by rw [vv_w]; field_simp,PA,PB,show ll l=lam l from rfl]
    --> ⊢ 1 / 2 * vd u l m r ^ 2 + (lam l * ((if j = 0 then 0 else 1 / (2 * rm j ^ 2)) - aT s j) - bT s j - dl s l j - v0 s j + UU s j - mu s + ((lam l * if j = 0 then 0 else -1 / rm j ^ 3) - v1 s j) * (r - rm j)) * vv u l m r ^ 2 - zz j * (vv u l m r * (vv u l m r / r)) ≤ …
    have _ := lam_nn l; /-> x✝ : 0 ≤ lam l -/ linear_combination lam l*vv u l m r^2*this
  unfold er nV; unfold vv at C ⊢; /-> C : ∑ l ∈ range NL, ∑ m ∈ ms l, (1 / 2 * vd u l m r ^ 2 + (PA s l j + PB s l j * (r - rm j)) * ip (Y l m) (VV u r) ^ 2 - zz j * (ip (Y l m) (VV u r) * vw u l m r)) ≤ …  ⊢ (long) -/ linear_combination C+W+T+P+B/2
def TQ (s l) (X : ℕ→ℝ) := ∑ i∈range J, ∑ j∈range J, X i*MM s l i j*X j
def LQ (s l) (X : ℕ→ℝ) := ∑ n∈range NB, (∑ j∈range J, chi n j*X j)*∑ j∈range J, XT s l j n*X j
lemma chain (H : HR) {s l} (K : ∀ j<J, 0<kap s l j) {v d} (F : Dv v d) (z : v 0=0) :
    TQ s l (cI · v)≤LQ s l (cI · v)+∑ j∈range J, (kap s l j*DD (rr j) (rr (j+1)) d+PD s l j*cI j v^2) := by
  let y (j) := cI j v/hh j
  have lp (j) (h : j<J) : 0<lk s l j := div_pos (by linarith [K j h]) (sub_pos.2 (H.m j h))
  have e (j) (h : j<J) : lk s l j*((y j-v (rr j))^2+(v (rr (j+1))-y j)^2)≤kap s l j*DD (rr j) (rr (j+1)) d :=
    le_of_eq_of_le (by simp only [y,lk,hh,cI]; ring) (mul_le_mul_of_nonneg_left (F.ends (H.m j h)) (K j h).le)
  have I (n) (h : n<J) : KK s l 0*y 0^2+∑ j∈range n, KK s l (j+1)*(y (j+1)-y j)^2+lk s l n*(v (rr (n+1))-y n)^2≤∑ j∈range (n+1), kap s l j*DD (rr j) (rr (j+1)) d := by
    induction n with
    --> h : 0 < J
    --> ⊢ KK s l 0 * y 0 ^ 2 + ∑ j ∈ range 0, … + lk s l 0 * (v (rr (0 + 1)) - y 0) ^ 2 ≤ ∑ j ∈ range (0 + 1), …
    | zero => have := e 0 h; simp [H.z,z,KK] at this ⊢; /-> this : lk s l 0 * (y 0 ^ 2 + (v (rr 1) - y 0) ^ 2) ≤ kap s l 0 * DD 0 (rr 1) d  ⊢ lk s l 0 * y 0 ^ 2 + lk s l 0 * (v (rr 1) - y 0) ^ 2 ≤ kap s l 0 * DD 0 (rr 1) d -/ linarith
    | succ n ih =>
      --> ih : n < J → KK s l 0 * y 0 ^ 2 + ∑ j ∈ range n, KK s l (j + 1) * (y (j + 1) - y j) ^ 2 + lk s l n * (v (rr (n + 1)) - y n) ^ 2 ≤ ∑ j ∈ range (n + 1), kap s l j * DD (rr j) (rr (j + 1)) d
      --> h : n + 1 < J
      --> ⊢ KK s l 0 * y 0 ^ 2 + ∑ j ∈ range (n + 1), … + lk s l (n + 1) * (v (rr (n + 1 + 1)) - y (n + 1)) ^ 2 ≤ ∑ j ∈ range (n + 1 + 1), …
      have p := lp n (by omega); have q := lp _ h
      --> p : 0 < lk s l n;  q : 0 < lk s l (n + 1)
      have : KK s l (n+1)*(y (n+1)-y n)^2≤lk s l n*(v (rr (n+1))-y n)^2+lk s l (n+1)*(y (n+1)-v (rr (n+1)))^2 := by
        simp [KK]; rw [div_mul_eq_mul_div,div_le_iff₀ (by positivity)]; /-> ⊢ lk s l (n + 1) * lk s l n * (y (n + 1) - y n) ^ 2 ≤ (… + …) * (lk s l (n + 1) + lk s l n) -/ linarith [sq_nonneg (lk s l n*(v (rr (n+1))-y n)-lk s l (n+1)*(y (n+1)-v (rr (n+1))))]
      rw [sum_range_succ,sum_range_succ _ (n+1)]; /-> ⊢ KK s l 0 * y 0 ^ 2 + (∑ x ∈ range n, KK s l (x + 1) * (y (x + 1) - y x) ^ 2 + KK s l (n + 1) * (y (n + 1) - y n) ^ 2) + … ≤ ∑ x ∈ range (n + 1), kap s l x * DD (rr x) (rr (x + 1)) d + kap s l (n + 1) * DD (rr (n + 1)) (rr (n + 1 + 1)) d -/ linarith [ih (by omega),e _ h]
  obtain ⟨n,hn⟩ := Nat.exists_eq_add_one.2 H.j
  --> n : ℕ;  hn : J = n + 1
  have E : TQ s l (cI · v)=LQ s l (cI · v)+∑ j∈range J, (PD s l j*cI j v^2+KK s l j*y j^2+if j+1<J then KK s l (j+1)*(y j^2-2*y j*y (j+1)) else 0) := by
    simp only [TQ,MM,add_sub_assoc]; conv_lhs => simp only [mul_add (cI _ v),add_mul,sum_add_distrib]
    --> ⊢ ∑ x ∈ range J, ∑ x_1 ∈ range J, (cI x v * ∑ n ∈ range NB, chi n x * XT s l x_1 n) * cI x_1 v + ∑ x ∈ range J, ∑ x_1 ∈ range J, cI x v * ((if x = x_1 then PD s l x_1 + KK s l x_1 / hh x_1 ^ 2 + if x_1 + 1 < J then KK s l (x_1 + 1) / hh x_1 ^ 2 else 0 else 0) - if x + 1 = x_1 then 2 * KK s l x_1 / (hh x * hh x_1) else 0) * cI x_1 v = …
    congr 1
    --> ⊢ … = LQ s l fun x => cI x v
    · simp only [LQ,sum_mul_sum]; simp only [mul_sum,sum_mul,sum_comm (t := range NB)]; (repeat refine sum_congr rfl fun _ _ => ?_); /-> x✝⁴ : x✝⁵ ∈ range NB;  x✝² : x✝³ ∈ range J;  x✝ : x✝¹ ∈ range J  ⊢ cI x✝³ v * (chi x✝⁵ x✝³ * XT s l x✝¹ x✝⁵) * cI x✝¹ v = chi x✝⁵ x✝³ * cI x✝³ v * (XT s l x✝¹ x✝⁵ * cI x✝¹ v) -/ ring
    --> ⊢ ∑ x ∈ range J, ∑ x_1 ∈ range J, cI x v * ((if x = x_1 then PD s l x_1 + KK s l x_1 / hh x_1 ^ 2 + if x_1 + 1 < J then KK s l (x_1 + 1) / hh x_1 ^ 2 else 0 else 0) - if x + 1 = x_1 then 2 * KK s l x_1 / (hh x * hh x_1) else 0) * cI x_1 v = ∑ j ∈ range J, (PD s l j * cI j v ^ 2 + KK s l j * y j ^ 2 + if j + 1 < J then KK s l (j + 1) * (y j ^ 2 - 2 * y j * y (j + 1)) else 0)
    · refine sum_congr rfl fun i h => ?_
      --> i : ℕ;  h : i ∈ range J
      --> ⊢ ∑ x ∈ range J, cI i v * ((if i = x then PD s l x + KK s l x / hh x ^ 2 + if x + 1 < J then KK s l (x + 1) / hh x ^ 2 else 0 else 0) - if i + 1 = x then 2 * KK s l x / (hh i * hh x) else 0) * cI x v = PD s l i * cI i v ^ 2 + KK s l i * y i ^ 2 + if i + 1 < J then KK s l (i + 1) * (y i ^ 2 - 2 * y i * y (i + 1)) else 0
      simp only [mul_sub,sub_mul,sum_sub_distrib,mul_ite,ite_mul,mul_zero,zero_mul,sum_ite_eq,mem_range,y]; rw [if_pos (mem_range.1 h)]; /-> ⊢ (cI i v * (PD s l i + KK s l i / hh i ^ 2 + if i + 1 < J then KK s l (i + 1) / hh i ^ 2 else 0) * cI i v - if i + 1 < J then cI i v * (2 * KK s l (i + 1) / (hh i * hh (i + 1))) * cI (i + 1) v else 0) = PD s l i * cI i v ^ 2 + KK s l i * (cI i v / hh i) ^ 2 + if i + 1 < J then KK s l (i + 1) * (cI i v / hh i) ^ 2 - KK s l (i + 1) * (2 * (cI i v / hh i) * (cI (i + 1) v / hh (i + 1))) else 0 -/ split_ifs <;> ring
  have := I n (by omega); have p := mul_nonneg (lp n (by omega)).le (sq_nonneg (v (rr (n+1))-y n))
  --> this : KK s l 0 * y 0 ^ 2 + ∑ j ∈ range n, KK s l (j + 1) * (y (j + 1) - y j) ^ 2 + lk s l n * (v (rr (n + 1)) - y n) ^ 2 ≤ ∑ j ∈ range (n + 1), kap s l j * DD (rr j) (rr (j + 1)) d
  --> p : 0 ≤ lk s l n * (v (rr (n + 1)) - y n) ^ 2
  rw [E]; simp only [sum_add_distrib,hn]; rw [sum_range_succ' (fun j => KK s l j*_),sum_range_succ (fun j => ite _ _ _),if_neg (by simp),sum_ite_of_true (by simp)]
  --> ⊢ (LQ s l fun x => cI x v) + (∑ x ∈ range (n + 1), PD s l x * cI x v ^ 2 + (∑ k ∈ range n, KK s l (k + 1) * y (k + 1) ^ 2 + KK s l 0 * y 0 ^ 2) + (∑ x ∈ range n, KK s l (x + 1) * (y x ^ 2 - 2 * y x * y (x + 1)) + 0)) ≤ (LQ s l fun x => cI x v) + (∑ x ∈ range (n + 1), kap s l x * DD (rr x) (rr (x + 1)) d + ∑ x ∈ range (n + 1), PD s l x * cI x v ^ 2)
  have : ∑ j∈range n, KK s l (j+1)*(y (j+1)-y j)^2=∑ j∈range n, KK s l (j+1)*y (j+1)^2+∑ j∈range n, KK s l (j+1)*(y j^2-2*y j*y (j+1)) := by rw [←sum_add_distrib]; /-> ⊢ … = ∑ x ∈ range n, (KK s l (x + 1) * y (x + 1) ^ 2 + KK s l (x + 1) * (y x ^ 2 - 2 * y x * y (x + 1))) -/ exact sum_congr rfl fun _ _ => by ring
  linarith
def CQ (s) (X : ℕ→ℕ→ℝ) (j) := (oz s j*(X 1 j*X 1 j)+2*o1 s j*(X 0 j*X 1 j)+2*o2 s j*(X 0 j*X 2 j))/hh j
lemma radial (H : HR) (M : HM) {s} (O : HO s) (hs : s<2) {u} (c : C1 u) (k : HasCompactSupport u) :
    ∑ l∈range NL, ∑ m∈ms l, TQ s l (XX u l m)-∑ j∈range J, CQ s (XX u · 0) j≤
    (∫ y, kin u y)-(∫ y, Vn (nuc s) y*u y^2)-mu s*(∫ y, u y^2)+∑ j∈range J, UU s j*cI j (nV u)+∑ l∈range NL, ∑ m∈ms l, LQ s l (XX u l m) := by
  obtain ⟨I,E⟩ := er_int hs c k
  --> I : IntegrableOn (er s u) (Set.Ioi 0) volume
  --> E : ((∫ (y : Space), kin u y) - ∫ (y : Space), Vn (nuc s) y * u y ^ 2) - mu s * ∫ (y : Space), u y ^ 2 = ∫ (r : ℝ) in Set.Ioi 0, er s u r
  have F := vv_d c; have c1 (l m) := (F l m).cv; have c2 (l m) := (F l m).c
  --> F : ∀ (l m : ℕ), Dv (vv u l m) (vd u l m);  c1 : ∀ (l m : ℕ), Continuous (vv u l m)
  --> c2 : ∀ (l m : ℕ), Continuous (vd u l m)
  have c3 (l m) : Continuous (vw u l m) := by unfold vw ip; /-> ⊢ Continuous fun r => sI fun x => Y l m ↑x * (fun x => sa * u (r • x)) ↑x -/ fun_prop
  have c4 : Continuous (nV u) := by unfold nV ip VV; /-> ⊢ Continuous fun r => sI fun x => sa * r * u (r • ↑x) * (sa * r * u (r • ↑x)) -/ fun_prop
  have II (j) (h : j<J) : IntervalIntegrable (er s u) volume (rr j) (rr (j+1)) := (intervalIntegrable_iff_integrableOn_Ioc_of_le (H.m j h).le).2 (I.mono_set fun r m => (H.nn h.le).trans_lt m.1)
  have A : ∑ j∈range J, cI j (er s u)≤∫ r in Set.Ioi 0, er s u r := by
    simp only [cI,iI]; rw [intervalIntegral.sum_integral_adjacent_intervals II,H.z,←intervalIntegral.integral_Ioi_sub_Ioi I (H.nn le_rfl)]
    --> ⊢ ∫ (x : ℝ) in Set.Ioi 0, er s u x ∂volume - ∫ (x : ℝ) in Set.Ioi (rr J), er s u x ∂volume ≤ ∫ (r : ℝ) in Set.Ioi 0, er s u r
    refine sub_le_self _ (setIntegral_nonneg measurableSet_Ioi fun r (h : _<r) => ?_)
    --> r : ℝ;  h : rr J < r  ⊢ 0 ≤ er s u r
    have := O.r
    --> this : 1 ≤ rr J
    have W := nW_le s (r := r) (ρ := rr J-0.04) (by linarith) (by linarith) (fun n => le_abs.2 (.inl (by interval_cases s <;> push_cast <;> linarith [(nR_p n).2]))) (u := VV u r) (by unfold VV; fun_prop)
    --> W : (sI fun x => nW s (r • ↑x) * VV u r ↑x ^ 2) ≤ 21 / (rr J - 4e-2) * ip (VV u r) (VV u r)
    have := ip_nn (VV u r); unfold er nV; /-> this : 0 ≤ ip (VV u r) (VV u r)  ⊢ 0 ≤ (1 / 2 * ip (VD u r) (VD u r) + 1 / (2 * r ^ 2) * en (VV u r) (VV u r) - sI fun x => nW s (r • ↑x) * VV u r ↑x ^ 2) - mu s * ip (VV u r) (VV u r) -/ linear_combination W+ip (VV u r) (VV u r)*O.m+ip_nn (VD u r)/2+1/(2*r^2)*en_nn (VV u r)
  have B (j) (hj : j∈range J) : ∑ l∈range NL, ∑ m∈ms l, (kap s l j*DD (rr j) (rr (j+1)) (vd u l m)+PD s l j*XX u l m j^2)≤cI j (er s u)+UU s j*cI j (nV u)+CQ s (XX u · 0) j := by
    rw [mem_range] at hj; have h := H.m j hj
    --> hj : j < J;  h : rr j < rr (j + 1)
    have ae : ∀ᵐ r:ℝ, r≠rr j ∧ ∀ n, r≠nR n := (Measure.ae_ne _ _).and (ae_all_iff.2 fun n => Measure.ae_ne _ _)
    have P := intervalIntegral.integral_mono_ae_restrict h.le (Continuous.intervalIntegrable (by fun_prop) _ _) (II j hj) ((ae_restrict_iff' measurableSet_Icc).2 (ae.mono fun r p q => er_bd H M O hs hj (q.1.lt_of_ne' p.1) q.2 p.2 c))
    --> P : ∫ (u_1 : ℝ) in rr j..rr (j + 1), ∑ l ∈ range NL, ∑ m ∈ ms l, (1 / 2 * vd u l m u_1 ^ 2 + (PA s l j + PB s l j * (u_1 - rm j)) * vv u l m u_1 ^ 2 - zz j * (vv u l m u_1 * vw u l m u_1)) - (oz s j * (vv u 1 0 u_1 * vv u 1 0 u_1) + 2 * o1 s j * (vv u 0 0 u_1 * vv u 1 0 u_1) + 2 * o2 s j * (vv u 0 0 u_1 * vv u 2 0 u_1)) - UU s j * nV u u_1 ≤ ∫ (u_1 : ℝ) in rr j..rr (j + 1), er s u u_1
    rw [←iI,←iI,iI_sub (by fun_prop) (by fun_prop),iI_sub (by fun_prop) (by fun_prop)] at P
    --> P : (((iI (rr j) (rr (j + 1)) fun u_1 => …) - iI (rr j) (rr (j + 1)) fun u_1 => … + …) - iI (rr j) (rr (j + 1)) fun u_1 => UU s j * nV u u_1) ≤ iI (rr j) (rr (j + 1)) (er s u)
    simp (disch := (intros; fun_prop)) only [iI_sum] at P
    --> P : (((∑ x ∈ range NL, ∑ i ∈ ms x, iI (rr j) (rr (j + 1)) fun x_1 => 1 / 2 * vd u x i x_1 ^ 2 + (PA s x j + PB s x j * (x_1 - rm j)) * vv u x i x_1 ^ 2 - zz j * (vv u x i x_1 * vw u x i x_1)) - …) - …) ≤ iI (rr j) (rr (j + 1)) (er s u)
    rw [iI_add (by fun_prop) (by fun_prop),iI_add (by fun_prop) (by fun_prop)] at P; simp only [iI_mul] at P
    --> P : … - (((oz s j * iI (rr j) (rr (j + 1)) fun x => vv u 1 0 x * vv u 1 0 x) + 2 * o1 s j * iI (rr j) (rr (j + 1)) fun x => vv u 0 0 x * vv u 1 0 x) + 2 * o2 s j * iI (rr j) (rr (j + 1)) fun x => vv u 0 0 x * vv u 2 0 x) - UU s j * iI (rr j) (rr (j + 1)) (nV u) ≤ iI (rr j) (rr (j + 1)) (er s u)
    let D (l m) := DD (rr j) (rr (j+1)) (vd u l m)
    have D0 (l m) : 0≤D l m := DD_nn h.le _
    have Q := sum_le_sum (s := range NL) fun l _ => sum_le_sum (s := ms l) fun m _ => le_of_eq_of_le (a := (kap s l j*D l m+PD s l j*XX u l m j^2)+PX s j*D l m) (by simp only [kap,PD,hh,rm,XX,cI,D]; /-> l : ℕ;  x✝¹ : l ∈ range NL;  m : ℕ;  x✝ : m ∈ ms l  ⊢ (long) -/ ring)
      ((F l m).cell (c3 l m) (vv_w u l m) (H.nn hj.le) h (PA s l j) (PB s l j) (zz_nn j) (by by_cases e : j=0 <;> simp [zz,e,H.z]))
    --> Q : ∑ i ∈ range NL, ∑ i_1 ∈ ms i, (kap s i j * D i i_1 + PD s i j * XX u i i_1 j ^ 2 + PX s j * D i i_1) ≤ ∑ i ∈ range NL, ∑ i_1 ∈ ms i, iI (rr j) (rr (j + 1)) fun r => 1 / 2 * vd u i i_1 r ^ 2 + (PA s i j + PB s i j * (r - (rr j + rr (j + 1)) / 2)) * vv u i i_1 r ^ 2 - zz j * (vv u i i_1 r * vw u i i_1 r)
    have S : D 0 0+D 1 0+D 2 0≤∑ l∈range NL, ∑ m∈ms l, D l m := le_trans (by simp [sum_range_succ]) ((sum_le_sum_of_subset_of_nonneg (range_mono H.l) fun l _ _ => D0 l 0).trans (sum_le_sum fun l _ => single_le_sum (fun m _ => D0 l m) (by simp)))
    simp only [sum_add_distrib,←mul_sum] at Q ⊢
    --> Q : ∑ x ∈ range NL, kap s x j * ∑ i ∈ ms x, D x i + ∑ x ∈ range NL, PD s x j * ∑ i ∈ ms x, XX u x i j ^ 2 + PX s j * ∑ i ∈ range NL, ∑ i_1 ∈ ms i, D i i_1 ≤ …
    --> ⊢ ∑ x ∈ range NL, kap s x j * ∑ i ∈ ms x, DD (rr j) (rr (j + 1)) (vd u x i) + ∑ x ∈ range NL, PD s x j * ∑ i ∈ ms x, XX u x i j ^ 2 ≤ …
    simp only [PX,CQ,XX,cI,hh,rm,D] at *
    --> P : (∑ x ∈ range NL, ∑ i ∈ ms x, iI (rr j) (rr (j + 1)) fun x_1 => 1 / 2 * vd u x i x_1 ^ 2 + (PA s x j + PB s x j * (x_1 - (rr j + rr (j + 1)) / 2)) * vv u x i x_1 ^ 2 - …) - … - … ≤ iI (rr j) (rr (j + 1)) (er s u)
    --> D0 : ∀ (l m : ℕ), 0 ≤ DD (rr j) (rr (j + 1)) (vd u l m)
    --> A : ∑ x ∈ range J, iI (rr x) (rr (x + 1)) (er s u) ≤ ∫ (r : ℝ) in Set.Ioi 0, er s u r
    --> S : DD (rr j) (rr (j + 1)) (vd u 0 0) + DD (rr j) (rr (j + 1)) (vd u 1 0) + DD (rr j) (rr (j + 1)) (vd u 2 0) ≤ ∑ x ∈ range NL, ∑ x_1 ∈ ms x, DD (rr j) (rr (j + 1)) (vd u x x_1)
    --> Q : ∑ x ∈ range NL, kap s x j * ∑ x_1 ∈ ms x, DD (rr j) (rr (j + 1)) (vd u x x_1) + ∑ x ∈ range NL, PD s x j * ∑ i ∈ ms x, iI (rr j) (rr (j + 1)) (vv u x i) ^ 2 + (|oz s j| + |o1 s j| + |o2 s j|) * (rr (j + 1) - rr j) ^ 2 * ∑ x ∈ range NL, ∑ x_1 ∈ ms x, DD (rr j) (rr (j + 1)) (vd u x x_1) ≤ …
    --> ⊢ (long)
    linear_combination P+Q+(F 1 0).bi (F 1 0) h (oz s j)+2*(F 0 0).bi (F 1 0) h (o1 s j)+2*(F 0 0).bi (F 2 0) h (o2 s j)+(rr (j+1)-rr j)^2*((|oz s j|+|o1 s j|+|o2 s j|)*S+|oz s j| *(D0 0 0+D0 2 0)+|o1 s j| *D0 2 0+|o2 s j| *D0 1 0)
  have C := sum_le_sum fun l h => sum_le_sum (s := ms l) fun m _ => chain H (O.k l (mem_range.1 h)) (F l m) (by simp [vv_w])
  --> C : (∑ i ∈ range NL, ∑ i_1 ∈ ms i, TQ s i fun x => cI x (vv u i i_1)) ≤ ∑ i ∈ range NL, ∑ i_1 ∈ ms i, ((LQ s i fun x => cI x (vv u i i_1)) + ∑ j ∈ range J, (kap s i j * DD (rr j) (rr (j + 1)) (vd u i i_1) + PD s i j * cI j (vv u i i_1) ^ 2))
  have B := sum_le_sum B
  --> B : ∑ i ∈ range J, ∑ l ∈ range NL, ∑ m ∈ ms l, (kap s l i * DD (rr i) (rr (i + 1)) (vd u l m) + PD s l i * XX u l m i ^ 2) ≤ ∑ i ∈ range J, (cI i (er s u) + UU s i * cI i (nV u) + CQ s (fun x => XX u x 0) i)
  simp only [sum_comm (s := range J)] at B; simp only [sum_add_distrib] at B C; unfold XX at *; linarith
end
noncomputable section
open MeasureTheory Finset Numerics
open scoped RealInnerProductSpace
lemma zc_sum (l) : ∀ n, l<n → ∀ t, PL l t=∑ a∈range n, zc l a*t^a := by
  induction l using Nat.twoStepInduction with
  --> ⊢ ∀ (n : ℕ), 0 < n → ∀ (t : ℝ), PL 0 t = ∑ a ∈ range n, zc 0 a * t ^ a
  | zero => intro n h t; unfold zc; /-> n : ℕ;  h : 0 < n;  t : ℝ  ⊢ PL 0 t = ∑ x ∈ range n, (if 0 < 2 then ↑(if x = 0 then 1 else 0) else ((2 * ↑0 - 1) / ↑0 * if x = 0 then 0 else zc (0 - 1) (x - 1)) - (↑0 - 1) / ↑0 * zc (0 - 2) x) * t ^ x -/ simp [h]
  --> ⊢ ∀ (n : ℕ), 1 < n → ∀ (t : ℝ), PL 1 t = ∑ a ∈ range n, zc 1 a * t ^ a
  | one => intro n h t; unfold zc; /-> n : ℕ;  h : 1 < n;  t : ℝ  ⊢ PL 1 t = ∑ x ∈ range n, (if 1 < 2 then ↑(if x = 1 then 1 else 0) else ((2 * ↑1 - 1) / ↑1 * if x = 0 then 0 else zc (1 - 1) (x - 1)) - (↑1 - 1) / ↑1 * zc (1 - 2) x) * t ^ x -/ simp [h]
  | more l p q =>
    --> p : ∀ (n : ℕ), l < n → ∀ (t : ℝ), PL l t = ∑ a ∈ range n, zc l a * t ^ a
    --> q : ∀ (n : ℕ), l + 1 < n → ∀ (t : ℝ), PL (l + 1) t = ∑ a ∈ range n, zc (l + 1) a * t ^ a
    --> ⊢ ∀ (n : ℕ), l + 2 < n → ∀ (t : ℝ), PL (l + 2) t = ∑ a ∈ range n, zc (l + 2) a * t ^ a
    rintro (_|n) h t; /-> h : l + 2 < 0;  t : ℝ  ⊢ PL (l + 2) t = ∑ a ∈ range 0, zc (l + 2) a * t ^ a -/ omega
    --> n : ℕ;  h : l + 2 < n + 1;  t : ℝ  ⊢ PL (l + 2) t = ∑ a ∈ range (n + 1), zc (l + 2) a * t ^ a
    have e (a) : zc (l+2) a=(2*l+3)/(l+2)*(if a=0 then 0 else zc (l+1) (a-1))-(l+1)/(l+2)*zc l a := by rw [zc,if_neg (by omega)]; push_cast; /-> ⊢ ((2 * (↑l + 2) - 1) / (↑l + 2) * …) - (↑l + 2 - 1) / (↑l + 2) * zc l a = ((2 * ↑l + 3) / (↑l + 2) * if a = 0 then 0 else zc (l + 1) (a - 1)) - (↑l + 1) / (↑l + 2) * zc l a -/ congr 3 <;> ring
    rw [PL_rec,p (n+1) (by omega),q n (by omega)]; simp only [e,sub_mul,sum_sub_distrib,mul_assoc,←mul_sum]; congr 2
    --> ⊢ t * ∑ a ∈ range n, zc (l + 1) a * t ^ a = ∑ i ∈ range (n + 1), (if i = 0 then 0 else zc (l + 1) (i - 1)) * t ^ i
    simp [sum_range_succ',mul_sum,pow_succ',mul_left_comm]
lemma tri_e {p q l} (a : p<NL) (b : q<NL) (c : l<NL) : av (fun t => ZL p t*ZL q t*PL l t)=tri p q l := by
  have e (t) : ZL p t*ZL q t*PL l t=(2*p+1)*(2*q+1)*∑ a∈range NL, ∑ b∈range NL, ∑ c∈range NL, zc p a*zc q b*zc l c*t^(a+b+c) := by
    simp only [pow_add,mul_mul_mul_comm (zc p _*_),mul_mul_mul_comm (zc p _) (zc q _) (t^_),←mul_sum,←sum_mul,←zc_sum _ _ a,←zc_sum _ _ b,←zc_sum _ _ c,ZL]; /-> ⊢ (2 * ↑p + 1) * PL p t * ((2 * ↑q + 1) * PL q t) * PL l t = (2 * ↑p + 1) * (2 * ↑q + 1) * (PL p t * PL q t * PL l t) -/ ring
  rw [av,←iI]; simp only [e]; ilin; rw [tri,mul_div_assoc]; congr 1; simp only [sum_div]; repeat refine sum_congr rfl fun _ _ => ?_
  --> x✝⁴ : x✝⁵ ∈ range NL;  x✝² : x✝³ ∈ range NL;  x✝ : x✝¹ ∈ range NL
  --> ⊢ (zc p x✝⁵ * zc q x✝³ * zc l x✝¹ * iI (-1) 1 fun x => x ^ (x✝⁵ + x✝³ + x✝¹)) / 2 = zc p x✝⁵ * zc q x✝³ * zc l x✝¹ * ((1 + (-1) ^ (x✝⁵ + x✝³ + x✝¹)) / (2 * (↑(x✝⁵ + x✝³ + x✝¹) + 1)))
  rw [iI,integral_pow,pow_succ (-1),one_pow]; field_simp; /-> ⊢ zc p x✝⁵ * zc q x✝³ * zc l x✝¹ * (1 - -(-1) ^ (x✝⁵ + x✝³ + x✝¹)) = zc p x✝⁵ * zc q x✝³ * zc l x✝¹ * (1 + (-1) ^ (x✝⁵ + x✝³ + x✝¹)) -/ ring
def YY (L M l m : ℕ) (x : Space) := Y L M x*Y l m x
@[fun_prop] lemma YY_c (L M l m) : Continuous (YY L M l m) := by unfold YY; /-> ⊢ Continuous fun x => Y L M x * Y l m x -/ fun_prop
lemma K0 {L q l} (a : L<NL) (b : q<NL) (c : l<NL) {f g} (e : Eig l g) (h : Continuous f) : ∑ M∈ms L, ∑ m∈ms q, ip (YY L M q m) g*ip (YY L M q m) f=tri L q l*ip g f := by
  have cg := e.c.continuous
  --> cg : Continuous g
  have p (x:S2) : tri L q l*g x=∑ M∈ms L, ∑ m∈ms q, ip (YY L M q m) g*YY L M q m x := by
    rw [←tri_e a b c,←funk e x _]; simp only [←Y_add,sum_mul_sum]; simp only [sum_mul]; slin; repeat refine sum_congr rfl fun _ _ => ?_
    --> x✝² : x✝³ ∈ ms L;  x✝ : x✝¹ ∈ ms q
    --> ⊢ (sI fun x_1 => Y L x✝³ ↑x * Y L x✝³ ↑x_1 * (Y q x✝¹ ↑x * Y q x✝¹ ↑x_1) * g ↑x_1) = ip (YY L x✝³ q x✝¹) g * YY L x✝³ q x✝¹ ↑x
    rw [ip,←sI_m2]; /-> ⊢ … = sI fun x_1 => YY L x✝³ q x✝¹ ↑x_1 * g ↑x_1 * YY L x✝³ q x✝¹ ↑x -/ exact sI_eq _ fun y => by unfold YY; /-> y : ↑S2  ⊢ Y L x✝³ ↑x * Y L x✝³ ↑y * (Y q x✝¹ ↑x * Y q x✝¹ ↑y) * g ↑y = Y L x✝³ ↑y * Y q x✝¹ ↑y * g ↑y * (Y L x✝³ ↑x * Y q x✝¹ ↑x) -/ ring
  rw [ip,←sI_mul]; simp only [←mul_assoc,p]; simp only [sum_mul,mul_assoc]; slin; /-> ⊢ … = ∑ x ∈ ms L, ∑ x_1 ∈ ms q, ip (YY L x q x_1) g * sI fun x_2 => YY L x q x_1 ↑x_2 * f ↑x_2 -/ rfl
lemma K1 {L q l} (a : L<NL) (b : q<NL) (c : l<NL) {f g} (e : Continuous g) (h : Continuous f) : ∑ M∈ms L, ∑ m∈ms q, ip (YY L M q m) f*ip (Pr l (YY L M q m)) g=tri L q l*ip (Pr l g) f := by
  rw [←K0 a b c (Pr_e l g) h]; /-> ⊢ … = ∑ M ∈ ms L, ∑ m ∈ ms q, ip (YY L M q m) (Pr l g) * ip (YY L M q m) f -/ simp only [Pr_sym l (YY_c _ _ _ _) e,ip_comm (Pr l g),mul_comm]
lemma K2 {L q l} (a : L<NL) (b : q<NL) (c : l<NL) (m) {f : Space→ℝ} (h : Continuous f) : ∑ M∈ms L, ip (Pr l (YY L M q m)) (fun x => Y L M x*f x)=tri L l q*ip (Y q m) f := by
  rw [←K0 a c b (Y_e q m) h]; refine sum_congr rfl fun M _ => ?_
  --> M : ℕ;  x✝ : M ∈ ms L
  --> ⊢ (ip (Pr l (YY L M q m)) fun x => Y L M x * f x) = ∑ m_1 ∈ ms l, ip (YY L M l m_1) (Y q m) * ip (YY L M l m_1) f
  rw [Pr_ip _ _ (by fun_prop)]; refine sum_congr rfl fun _ _ => ?_; /-> x✝ : x✝¹ ∈ ms l  ⊢ (ip (Y l x✝¹) (YY L M q m) * ip (Y l x✝¹) fun x => Y L M x * f x) = ip (YY L M l x✝¹) (Y q m) * ip (YY L M l x✝¹) f -/ congr 1 <;> exact sI_eq _ fun y => by unfold YY; ring
def stp (φ : ℕ→ℝ) (r:ℝ) := ∑ j∈range J, if r∈Set.Ioc (rr j) (rr (j+1)) then φ j else 0
lemma stp_c (H : HR) (r) : (∀ φ, stp φ r=0) ∨ ∃ j<J, rr j<r ∧ r≤rr (j+1) ∧ ∀ φ, stp φ r=φ j := by
  by_cases h : ∃ j∈range J, r∈Set.Ioc (rr j) (rr (j+1))
  --> h : ∃ j ∈ range J, r ∈ Set.Ioc (rr j) (rr (j + 1))
  · obtain ⟨j,a,b⟩ := h; refine .inr ⟨j,mem_range.1 a,b.1,b.2,fun φ => ?_⟩
    --> j : ℕ;  a : j ∈ range J;  b : r ∈ Set.Ioc (rr j) (rr (j + 1));  φ : ℕ → ℝ
    rw [stp,sum_eq_single_of_mem j a,if_pos b]; intro i c n; refine if_neg fun d => ?_
    --> i : ℕ;  c : i ∈ range J;  n : i ≠ j;  d : r ∈ Set.Ioc (rr i) (rr (i + 1))  ⊢ False
    rw [mem_range] at a c; rcases n.lt_or_gt with k|k
    --> a : j < J;  c : i < J;  k : i < j
    · linarith [H.mono (show i+1≤j from k) a.le,d.2,b.1]
    --> a : j < J;  c : i < J;  k : j < i
    · linarith [H.mono (show j+1≤ i from k) c.le,d.1,b.2]
  --> h : ¬∃ j ∈ range J, r ∈ Set.Ioc (rr j) (rr (j + 1))
  · exact .inl fun φ => sum_eq_zero fun j a => if_neg fun b => h ⟨j,a,b⟩
lemma stp_m (H : HR) (φ ψ : ℕ→ℝ) (r) : stp (fun j => φ j*ψ j) r=stp φ r*stp ψ r := by rcases stp_c H r with h|⟨_,_,_,_,h⟩ <;> simp [h]
lemma stp_b (φ) : Bd fun y:Space => stp φ ‖y‖ := .sum _ fun j _ => ⟨.ite (measurable_norm measurableSet_Ioc) measurable_const measurable_const,|φ j|,fun x => by split_ifs <;> simp⟩
open Classical in
def dir (y : Space) : S2 := ⟨if y=0 then ez.1 else ‖y‖⁻¹•y,by split_ifs with h; exact ez.2; simp [norm_smul,h]⟩
lemma dir_b {A : Space→ℝ} (h : Continuous A) : Bd fun y => A (dir y) := ⟨h.measurable.comp (Measurable.ite (measurableSet_singleton 0) measurable_const (by fun_prop)),
  ((isCompact_sphere (0:Space) 1).exists_bound_of_continuousOn h.continuousOn).imp fun _ h y => h _ (dir y).2⟩
lemma nrm_s {r:ℝ} (h : 0<r) (x:S2) : ‖r•x.1‖=r := by simp [norm_smul,h.le]
lemma dir_s {r:ℝ} (h : 0<r) (x:S2) : dir (r•x.1)=x := Subtype.ext (by simp [dir,nrm_s h,h.ne',ne_zero_of_mem_unit_sphere x])
lemma dir_e (y) : ‖y‖•(dir y).1=y := by by_cases h : y=0 <;> simp [dir,h]
def OF (φ : ℕ→ℝ) (A : Space→ℝ) (y : Space) := sa⁻¹*A (dir y)*(stp φ ‖y‖/‖y‖)
lemma OF_n (H : HR) {φ : ℕ→ℝ} (z : φ 0=0) {A} (c : Continuous A) : Nice (OF φ A) := by
  refine Nice.mul ?_ ((Bd.const _).mul (dir_b c))
  --> ⊢ Nice fun x => stp φ ‖x‖ / ‖x‖
  obtain ⟨m,C,b⟩ := stp_b φ
  --> m : Measurable fun y => stp φ ‖y‖;  C : ℝ;  b : ∀ (x : Space), |stp φ ‖x‖| ≤ C
  have C0 := (abs_nonneg _).trans (b 0); have p := H.pos (j := 1) H.j one_ne_zero
  --> C0 : 0 ≤ C;  p : 0 < rr 1
  have K (y : Space) : stp φ ‖y‖=0 ∨ rr 1≤‖y‖ ∧ ‖y‖≤rr J := by
    rcases stp_c H ‖y‖ with h|⟨_|j,a,b,c,h⟩; exact .inl (h _); /-> a : 0 < J;  b : rr 0 < ‖y‖;  c : ‖y‖ ≤ rr (0 + 1);  h : ∀ (φ : ℕ → ℝ), stp φ ‖y‖ = φ 0 -/ exact .inl ((h _).trans z)
    --> j : ℕ;  a : j + 1 < J;  b : rr (j + 1) < ‖y‖;  c : ‖y‖ ≤ rr (j + 1 + 1)
    --> h : ∀ (φ : ℕ → ℝ), stp φ ‖y‖ = φ (j + 1)
    exact .inr ⟨(H.mono (by omega) a.le).trans b.le,c.trans (H.mono a le_rfl)⟩
  refine ⟨⟨m.div measurable_norm,C/rr 1,fun y => ?_⟩,cs_iff.2 ⟨_,H.nn le_rfl,fun y h => ((K y).resolve_left fun e => by simp [e] at h).2⟩⟩
  --> y : Space  ⊢ |stp φ ‖y‖ / ‖y‖| ≤ C / rr 1
  rcases K y with h|h; simp [h]; /-> h : stp φ ‖y‖ = 0  ⊢ 0 ≤ C / rr 1 -/ positivity
  --> h : rr 1 ≤ ‖y‖ ∧ ‖y‖ ≤ rr J
  rw [abs_div,abs_norm]; /-> ⊢ |stp φ ‖y‖| / ‖y‖ ≤ C / rr 1 -/ exact div_le_div₀ C0 (b y) p h.1
lemma stp_i (H : HR) {F : Space→ℝ} (h : Integrable F) (φ) (G : ℝ→ℝ) (c : Continuous G) (k : ∀ r, 0<r → stp φ r*G r=sI fun x => sa^2*r^2*F (r•x.1)) : ∫ y, F y=∑ j∈range J, φ j*cI j G := by
  have e (r) : stp φ r*G r=∑ j∈range J, φ j*(Set.Ioc (rr j) (rr (j+1))).indicator G r := by simp [stp,sum_mul,Set.indicator_apply]
  rw [(pol h k).2]; simp only [e]; rw [integral_finset_sum _ fun j _ => (c.integrableOn_Ioc.integrable_indicator measurableSet_Ioc).restrict.const_mul _]
  --> ⊢ ∑ i ∈ range J, ∫ (a : ℝ) in Set.Ioi 0, φ i * (Set.Ioc (rr i) (rr (i + 1))).indicator G a ∂volume = ∑ j ∈ range J, φ j * cI j G
  refine sum_congr rfl fun j a => ?_; rw [mem_range] at a
  --> j : ℕ;  a : j < J
  --> ⊢ ∫ (a : ℝ) in Set.Ioi 0, φ j * (Set.Ioc (rr j) (rr (j + 1))).indicator G a ∂volume = φ j * cI j G
  rw [integral_const_mul,setIntegral_indicator measurableSet_Ioc,(Set.inter_eq_right (s := Set.Ioi 0) (t := Set.Ioc (rr j) (rr (j+1)))).2 fun r m => (H.nn a.le).trans_lt m.1,cI,iI,intervalIntegral.integral_of_le (H.m j a).le]
def rd (φ ψ : ℕ→ℝ) := ∑ j∈range J, hh j*(φ j*ψ j)
lemma OF_OF (H : HR) {φ ψ : ℕ→ℝ} (z : φ 0=0) (w : ψ 0=0) {A B} (a : Continuous A) (b : Continuous B) : l2 (OF φ A) (OF ψ B)=rd φ ψ*ip A B := by
  have := sa_p
  --> this : 0 < sa
  rw [l2,stp_i H ((OF_n H w b).mul (OF_n H z a).b).int (fun j => φ j*ψ j) (fun _ => ip A B) continuous_const,rd,sum_mul]
  --> ⊢ (∑ j ∈ range J, φ j * ψ j * cI j fun x => ip A B) = ∑ i ∈ range J, hh i * (φ i * ψ i) * ip A B
  · exact sum_congr rfl fun j _ => by rw [cI,iI_const,hh]; /-> j : ℕ;  x✝ : j ∈ range J  ⊢ φ j * ψ j * ((rr (j + 1) - rr j) * ip A B) = (rr (j + 1) - rr j) * (φ j * ψ j) * ip A B -/ ring
  --> ⊢ ∀ (r : ℝ), 0 < r → stp (fun j => φ j * ψ j) r * ip A B = sI fun x => sa ^ 2 * r ^ 2 * (OF φ A (r • ↑x) * OF ψ B (r • ↑x))
  · intro r h; rw [ip,←sI_mul]; refine sI_eq _ fun x => ?_; simp only [OF,nrm_s h,dir_s h,stp_m H]; /-> r : ℝ;  h : 0 < r;  x : ↑S2  ⊢ stp φ r * stp ψ r * (A ↑x * B ↑x) = sa ^ 2 * r ^ 2 * (sa⁻¹ * A ↑x * (stp φ r / r) * (sa⁻¹ * B ↑x * (stp ψ r / r))) -/ field_simp
def UF (u : Space→ℝ) (φ : ℕ→ℝ) (x : Space) := ∑ j∈range J, φ j*cI j (VV u · x)
section
variable (H : HR) {u : Space→ℝ} (c : Continuous u) (nu : Nice u)
include c
lemma cV_c (j) : Continuous fun x => cI j (VV u · x) := intervalIntegral.continuous_parametric_intervalIntegral_of_continuous' (by unfold VV; fun_prop) _ _
lemma UF_c (φ) : Continuous (UF u φ) := continuous_finset_sum _ fun j _ => continuous_const.mul (cV_c c j)
include H
lemma UF_ip (φ) {A} (a : Continuous A) : ip A (UF u φ)=∑ j∈range J, φ j*cI j fun r => ip A (VV u r) := by
  rw [ip]; simp only [UF,mul_sum,mul_left_comm (A _)]; rw [sI_sum _ fun j => by exact continuous_const.mul ((a.mul (cV_c c j)).comp continuous_subtype_val)]
  --> ⊢ (∑ i ∈ range J, sI fun x => φ i * (A ↑x * cI i fun x_1 => VV u x_1 ↑x)) = …
  refine sum_congr rfl fun j h => ?_; rw [sI_mul]; congr 1
  --> j : ℕ;  h : j ∈ range J
  --> ⊢ (sI fun x => A ↑x * cI j fun x_1 => VV u x_1 ↑x) = cI j fun r => ip A (VV u r)
  simp only [cI,iI,ip,sI,intervalIntegral.integral_of_le (H.m j (mem_range.1 h)).le,integral_div,←integral_const_mul]; rw [integral_integral_swap]
  --> ⊢ Integrable (Function.uncurry fun x a => A ↑x * VV u a ↑x) (σ0.prod (volume.restrict (Set.Ioc (rr j) (rr (j + 1)))))
  rw [←Measure.restrict_univ (μ := σ0),Measure.prod_restrict]
  --> ⊢ Integrable … ((σ0.prod volume).restrict (Set.univ ×ˢ Set.Ioc (rr j) (rr (j + 1))))
  exact (ContinuousOn.integrableOn_compact (isCompact_univ.prod isCompact_Icc) (Continuous.continuousOn (by unfold VV; fun_prop))).mono_set (Set.prod_mono le_rfl Set.Ioc_subset_Icc_self)
def cf (u l m) (φ : ℕ→ℝ) := ∑ j∈range J, φ j*XX u l m j
lemma UF_Y (φ l m) : ip (Y l m) (UF u φ)=cf u l m φ := UF_ip H c φ (Y_c l m)
include nu
lemma OF_u {φ : ℕ→ℝ} (z : φ 0=0) {A} (a : Continuous A) : l2 (OF φ A) u=ip A (UF u φ) := by
  have := sa_p
  --> this : 0 < sa
  rw [UF_ip H c _ a]; refine stp_i H (nu.mul (OF_n H z a).b).int _ _ (by unfold ip VV; fun_prop) fun r h => ?_
  --> r : ℝ;  h : 0 < r
  --> ⊢ stp φ r * ip A (VV u r) = sI fun x => sa ^ 2 * r ^ 2 * (OF φ A (r • ↑x) * u (r • ↑x))
  rw [ip,←sI_mul]; refine sI_eq _ fun x => ?_; simp only [OF,nrm_s h,dir_s h,VV]; /-> x : ↑S2  ⊢ stp φ r * (A ↑x * (sa * r * u (r • ↑x))) = sa ^ 2 * r ^ 2 * (sa⁻¹ * A ↑x * (stp φ r / r) * u (r • ↑x)) -/ field_simp
end
lemma l2_sum {f : ℕ→Space→ℝ} {u} (h : ∀ i, Nice (f i)) (k : Nice u) (s) : l2 (fun y => ∑ i∈s, f i y) u=∑ i∈s, l2 (f i) u := by
  simp only [l2,sum_mul]; /-> ⊢ ∫ (y : Space), ∑ i ∈ s, f i y * u y = ∑ i ∈ s, ∫ (y : Space), f i y * u y -/ exact integral_finset_sum _ fun i _ => (k.mul (h i).b).int
lemma l2_sum' {f : ℕ→Space→ℝ} {u} (h : ∀ i, Nice (f i)) (k : Nice u) (s) : l2 u (fun y => ∑ i∈s, f i y)=∑ i∈s, l2 u (f i) := by
  simp only [l2_comm u,l2_sum h k]
def LC (q : (Space→ℝ)→ℝ) (v : WF→ℝ) := ∃ p : (Space→ℝ)→ℝ, (∀ f:WF, ⟪f,f⟫=1 → Lo f p (v f)) ∧ ∀ u, Continuous u → Nice u → p u=q u
lemma LC.of {q} {v : WF→ℝ} (h : ∀ f:WF, ⟪f,f⟫=1 → Lo f q (v f)) : LC q v := ⟨q,h,fun _ _ _ => rfl⟩
lemma LC.cg {q p v w} (h : LC q v) (a : ∀ u, Continuous u → Nice u → q u=p u) (b : ∀ f, v f=w f) : LC p w := by
  obtain ⟨r,x,y⟩ := h; /-> r : (Space → ℝ) → ℝ;  x : ∀ (f : WF), ⟪f, f⟫ = 1 → Lo f r (v f);  y : ∀ (u : Space → ℝ), Continuous u → Nice u → r u = q u -/ exact ⟨r,fun f n => b f ▸ x f n,fun u c n => (y u c n).trans (a u c n)⟩
lemma LC.add {q p v w} (h : LC q v) (k : LC p w) : LC (fun u => q u+p u) fun f => v f+w f := by
  obtain ⟨r,x,y⟩ := h; obtain ⟨s,a,b⟩ := k; /-> r : (Space → ℝ) → ℝ;  x : ∀ (f : WF), ⟪f, f⟫ = 1 → Lo f r (v f);  y : ∀ (u : Space → ℝ), Continuous u → Nice u → r u = q u;  s : (Space → ℝ) → ℝ;  a : ∀ (f : WF), ⟪f, f⟫ = 1 → Lo f s (w f);  b : ∀ (u : Space → ℝ), Continuous u → Nice u → s u = p u -/ exact ⟨_,fun f n => (x f n).add (a f n),fun u c n => by simp only [y u c n,b u c n]⟩
lemma LC.mul {q v} (h : LC q v) (c:ℕ) : LC (fun u => c*q u) fun f => c*v f := by
  obtain ⟨r,x,y⟩ := h; exact ⟨_,fun f n => (x f n).mul c.cast_nonneg,fun u c n => by simp only [y u c n]⟩
lemma LC.sum (s : Finset ℕ) {q : ℕ→(Space→ℝ)→ℝ} {v : ℕ→WF→ℝ} (h : ∀ i∈s, LC (q i) (v i)) : LC (fun u => ∑ i∈s, q i u) fun f => ∑ i∈s, v i f := by
  choose! p a b using h; /-> p : ℕ → (Space → ℝ) → ℝ;  a : ∀ i ∈ s, ∀ (f : WF), ⟪f, f⟫ = 1 → Lo f (p i) (v i f);  b : ∀ i ∈ s, ∀ (u : Space → ℝ), Continuous u → Nice u → p i u = q i u -/ exact ⟨_,fun f n => .sum s fun i h => a i h f n,fun u c n => sum_congr rfl fun i h => b i h u c n⟩
def gk (s k M) (y : Space) := stp (gam s k) ‖y‖*Y (Lk k) M (dir y)
lemma gk_b (s k M) : Bd (gk s k M) := (stp_b _).mul (dir_b (Y_c _ _))
structure HK (s k : ℕ) : Prop where
  h : ∀ i<NH, lh i<NL
  L : Lk k<NL
  e : 0<eta s k
  w : ∑ i∈range NH, (2*(lh i:ℝ)+1)*pw s k i≤1
  p : ∀ i<NH, 0<ff s k i i ∧ 0<pw s k i ∧ 0≤alp s k i ∧ alp s k i≤1
def BQ (u l φ ψ) := ∑ m∈ms l, cf u l m φ*cf u l m ψ
lemma cf_add (u l m) (φ ψ : ℕ→ℝ) : cf u l m (fun j => φ j+ψ j)=cf u l m φ+cf u l m ψ := by simp only [cf,add_mul,sum_add_distrib]
lemma cf_sub (u l m) (φ ψ : ℕ→ℝ) : cf u l m (fun j => φ j-ψ j)=cf u l m φ-cf u l m ψ := by simp only [cf,sub_mul,sum_sub_distrib]
lemma cf_mul (u l m c) (φ : ℕ→ℝ) : cf u l m (fun j => c*φ j)=c*cf u l m φ := by simp only [cf,mul_assoc,mul_sum]
lemma cf_sum (u l m s) (φ : ℕ→ℕ→ℝ) : cf u l m (fun j => ∑ i∈s, φ i j)=∑ i∈s, cf u l m (φ i) := by simp only [cf,sum_mul]; /-> ⊢ ∑ x ∈ range J, ∑ i ∈ s, φ i x * XX u l m x = ∑ i ∈ s, ∑ j ∈ range J, φ i j * XX u l m j -/ exact sum_comm
lemma BQ_add (u l a) (φ ψ : ℕ→ℝ) : BQ u l a (fun j => φ j+ψ j)=BQ u l a φ+BQ u l a ψ := by simp only [BQ,cf_add,mul_add,sum_add_distrib]
lemma BQ_sub (u l a) (φ ψ : ℕ→ℝ) : BQ u l a (fun j => φ j-ψ j)=BQ u l a φ-BQ u l a ψ := by simp only [BQ,cf_sub,mul_sub,sum_sub_distrib]
lemma BQ_mul (u l a c) (φ : ℕ→ℝ) : BQ u l a (fun j => c*φ j)=c*BQ u l a φ := by simp only [BQ,cf_mul,mul_left_comm _ c,mul_sum]
lemma BQ_sum (u l a s) (φ : ℕ→ℕ→ℝ) : BQ u l a (fun j => ∑ i∈s, φ i j)=∑ i∈s, BQ u l a (φ i) := by simp only [BQ,cf_sum,mul_sum]; /-> ⊢ ∑ x ∈ ms l, ∑ i ∈ s, cf u l x a * cf u l x (φ i) = ∑ i ∈ s, ∑ m ∈ ms l, cf u l m a * cf u l m (φ i) -/ exact sum_comm
lemma BQ_comm (u l a b) : BQ u l a b=BQ u l b a := by simp only [BQ,mul_comm]
lemma certk (H : HR) {s k} (K : HK s k) : LC (fun u => ∑ j∈range J, (ck s k*gam s k j-(2*(Lk k:ℝ)+1)/2*gam s k j^2)*cI j (nV u)
    +∑ i∈range NH, (BQ u (lh i) (phi s k i) (HV s k i)+∑ l∈range NL, BQ u l (bet s k i l) (PV s k i l))) fun f => (∑ M∈ms (Lk k), ∫ x, prs (gk s k M) x*f.v x^2)+CK s k := by
  have p0 (i) : phi s k i 0=0 := by simp [phi,chi]
  have q0 (i l) : bet s k i l 0=0 := by simp [bet,chi]
  have na (i m) := OF_n H (p0 i) (Y_c (lh i) m)
  --> na : ∀ (i m : ℕ), Nice (OF (phi s k i) (Y (lh i) m))
  have nb (M i m l) := OF_n H (q0 i l) (Pr_c l (YY (Lk k) M (lh i) m))
  --> nb : ∀ (M i m l : ℕ), Nice (OF (bet s k i l) (Pr l (YY (Lk k) M (lh i) m)))
  obtain ⟨a,ha⟩ : ∃ a : ℕ→ℕ→Orb, ∀ i m, (a i m).1=OF (phi s k i) (Y (lh i) m) := ⟨fun i m => ⟨_,na i m⟩,fun _ _ => rfl⟩
  obtain ⟨b,hb⟩ : ∃ b : ℕ→ℕ→ℕ→Orb, ∀ M i m, (b M i m).1=fun y => ∑ l∈range NL, OF (bet s k i l) (Pr l (YY (Lk k) M (lh i) m)) y := ⟨fun M i m => ⟨_,.sum (range NL) (nb M i m)⟩,fun _ _ _ => rfl⟩
  have hl {i} (h : i∈range NH) := K.h i (mem_range.1 h)
  --> hl : ∀ {i : ℕ}, i ∈ range NH → lh i < NL
  have aa {i m t n} (p : m∈ms (lh i)) (q : n∈ms (lh t)) : l2 (a i m) (a t n)=ff s k i t*if lh i=lh t then if m=n then 1 else 0 else 0 := by
    rw [ha,ha,OF_OF H (p0 _) (p0 _) (Y_c _ _) (Y_c _ _),Y_o p q]; /-> ⊢ (rd (phi s k i) (phi s k t) * …) = ff s k i t * if lh i = lh t then if m = n then 1 else 0 else 0 -/ rfl
  have aa1 {i m} (p : m∈ms (lh i)) : l2 (a i m) (a i m)=ff s k i i := by simp [aa p p]
  have ab (M i m) (h : i<NH) : l2 (a i m) (b M i m)=0 := by
    rw [hb,l2_sum' (nb _ _ _) (a _ _).2]; refine sum_eq_zero fun l _ => ?_
    --> l : ℕ;  x✝ : l ∈ range NL  ⊢ l2 (↑(a i m)) (OF (bet s k i l) (Pr l (YY (Lk k) M (lh i) m))) = 0
    rw [ha,OF_OF H (p0 _) (q0 _ _) (Y_c _ _) (Pr_c _ _),ip_comm,Pr_ie (Y_e _ _) (YY_c _ _ _ _)]; split_ifs with e; swap; /-> e : ¬l = lh i  ⊢ rd (phi s k i) (bet s k i l) * 0 = 0 -/ simp
    --> e : l = lh i  ⊢ rd (phi s k i) (bet s k i l) * ip (YY (Lk k) M (lh i) m) (Y (lh i) m) = 0
    apply mul_eq_zero_of_left
    --> ⊢ rd (phi s k i) (bet s k i l) = 0
    simp only [rd,bet,bc,e,if_true,sub_mul,sum_sub_distrib,mul_assoc,←mul_sum,←phi.eq_1,mul_sub,mul_left_comm _ (ov s k i),←ff.eq_1]
    --> ⊢ ∑ x ∈ range J, hh x * (phi s k i x * ∑ x_1 ∈ range NB, b0 s k i (lh i) x_1 * chi x_1 x) - ov s k i * ff s k i i = 0
    rw [ov,div_mul_cancel₀ _ (K.p i h).1.ne',sub_self]
  have bB {i m t n} (h : i∈range NH) (p : m∈ms (lh i)) (q : n∈ms (lh t)) : ∑ M∈ms (Lk k), l2 (b M i m) (b M t n)=bb s k i t*if lh i=lh t then if m=n then 1 else 0 else 0 := by
    simp only [hb _ i m,l2_sum (nb _ _ _) (b _ _ _).2]; rw [sum_comm,bb,sum_mul]; refine sum_congr rfl fun l r => ?_
    --> l : ℕ;  r : l ∈ range NL
    --> ⊢ ∑ x ∈ ms (Lk k), l2 (OF (bet s k i l) (Pr l (YY (Lk k) x (lh i) m))) ↑(b x t n) = (∑ j ∈ range J, hh j * (bet s k i l j * bet s k t l j)) * tri (Lk k) l (lh i) * …
    rw [←Y_o p q,mul_assoc,←K2 K.L (hl h) (mem_range.1 r) m (Y_c _ _),mul_sum]; refine sum_congr rfl fun M _ => ?_
    --> M : ℕ;  x✝ : M ∈ ms (Lk k)
    --> ⊢ l2 (OF (bet s k i l) (Pr l (YY (Lk k) M (lh i) m))) ↑(b M t n) = … * ip (Pr l (YY (Lk k) M (lh i) m)) fun x => Y (Lk k) M x * Y (lh t) n x
    rw [hb,l2_sum' (nb _ _ _) (nb _ _ _ _)]; simp only [OF_OF H (q0 _ _) (q0 _ _) (Pr_c _ _) (Pr_c _ _),Pr_ie (Pr_e _ _) (YY_c _ _ _ _),mul_ite,mul_zero,sum_ite_eq,if_pos r]
    --> ⊢ rd (bet s k i l) (bet s k t l) * ip (YY (Lk k) M (lh i) m) (Pr l (YY (Lk k) M (lh t) n)) = …
    rw [ip_comm,Pr_sym _ (YY_c _ _ _ _) (YY_c _ _ _ _)]; /-> ⊢ rd (bet s k i l) (bet s k t l) * ip (Pr l (YY (Lk k) M (lh i) m)) (YY (Lk k) M (lh t) n) = … -/ rfl
  have bB1 {i m} (h : i∈range NH) (p : m∈ms (lh i)) : ∑ M∈ms (Lk k), l2 (b M i m) (b M i m)=bb s k i i := by simp [bB h p p]
  refine (LC.sum (ms (Lk k)) fun M _ => .of fun f n => rpa n (gk_b s k M) ((range NH).sigma fun i => ms (lh i)) (fun p => a p.1 p.2) (fun p => b M p.1 p.2) (fun p => pw s k p.1) (fun p => alp s k p.1) (ck s k) _ K.e
    (fun p h => by rw [mem_sigma,mem_range] at h; rw [aa1 h.2]; exact ⟨ab _ _ _ h.1,K.p _ h.1⟩) (by simpa [sum_sigma] using K.w)).cg (fun u c nu => ?_) fun f => ?_
  swap
  --> f : WF
  --> ⊢ ∑ i ∈ ms (Lk k), ((∫ (x : Cf), prs (gk s k i) x * f.v x ^ 2) + (ck s k ^ 2 / 2 + ∑ i_1 ∈ (range NH).sigma fun i => ms (lh i), 2 * ((2 + eta s k + 1 / eta s k) / pw s k i_1.fst) * (1 - alp s k i_1.fst) * l2 ↑(a i_1.fst i_1.snd) ↑(a i_1.fst i_1.snd) * l2 ↑(b i i_1.fst i_1.snd) ↑(b i i_1.fst i_1.snd))) = …
  · simp only [sum_add_distrib,CK,sum_sigma]; congr 2
    --> ⊢ ∑ x ∈ ms (Lk k), ck s k ^ 2 / 2 = ck s k ^ 2 / 2
    · by_cases h : Lk k=0 <;> simp [ck,h]
    --> ⊢ ∑ x ∈ ms (Lk k), ∑ x_1 ∈ range NH, ∑ x_2 ∈ ms (lh x_1), 2 * ((2 + eta s k + 1 / eta s k) / pw s k x_1) * (1 - alp s k x_1) * l2 ↑(a x_1 x_2) ↑(a x_1 x_2) * l2 ↑(b x x_1 x_2) ↑(b x x_1 x_2) = ∑ i ∈ range NH, (2 * ↑(lh i) + 1) * (2 * co s k i * (1 - alp s k i) * ff s k i i * bb s k i i)
    · rw [sum_comm]; refine sum_congr rfl fun i h => ?_
      --> i : ℕ;  h : i ∈ range NH
      --> ⊢ ∑ x ∈ ms (Lk k), ∑ x_1 ∈ ms (lh i), 2 * ((2 + eta s k + 1 / eta s k) / pw s k i) * (1 - alp s k i) * l2 ↑(a i x_1) ↑(a i x_1) * l2 ↑(b x i x_1) ↑(b x i x_1) = …
      rw [sum_comm,sum_congr rfl fun m p => by rw [←mul_sum,bB1 h p,aa1 p]]; /-> ⊢ ∑ m ∈ ms (lh i), … * ff s k i i * bb s k i i = … -/ simp [co]
  --> u : Space → ℝ;  c : Continuous u;  nu : Nice u  ⊢ (long)
  simp only [sum_add_distrib (s := ms (Lk k))]; refine congrArg₂ _ ?_ ?_
  --> ⊢ ∑ x ∈ ms (Lk k), ((ck s k * ∫ (y : Space), gk s k x y * u y ^ 2) - 1 / 2 * ∫ (y : Space), gk s k x y * gk s k x y * u y ^ 2) = …
  · have n2 : Nice fun y => u y^2 := by simpa only [sq] using nu.mul nu.b
    have I := HI.sum (ms (Lk k)) fun M _ => ((HI.mk (n2.mul (gk_b s k M)).int rfl).mul (ck s k)).sub ((HI.mk (n2.mul ((gk_b s k M).mul (gk_b s k M))).int rfl).mul (1/2))
    --> I : HI (fun x => ∑ i ∈ ms (Lk k), (ck s k * (gk s k i x * u x ^ 2) - 1 / 2 * (gk s k i x * gk s k i x * u x ^ 2))) (∑ i ∈ ms (Lk k), ((ck s k * ∫ (x : Space), gk s k i x * u x ^ 2) - 1 / 2 * ∫ (x : Space), gk s k i x * gk s k i x * u x ^ 2))
    rw [←I.2]; refine stp_i H I.1 _ _ (by unfold nV ip VV; fun_prop) fun r h => ?_
    --> r : ℝ;  h : 0 < r
    --> ⊢ stp (fun j => ck s k * gam s k j - …) r * nV u r = sI fun x => sa ^ 2 * r ^ 2 * ∑ i ∈ ms (Lk k), (ck s k * (gk s k i (r • ↑x) * u (r • ↑x) ^ 2) - 1 / 2 * (gk s k i (r • ↑x) * gk s k i (r • ↑x) * u (r • ↑x) ^ 2))
    rw [nV,ip,←sI_mul]; refine sI_eq _ fun x => ?_
    --> x : ↑S2  ⊢ … * (VV u r ↑x * VV u r ↑x) = …
    simp only [gk,nrm_s h,dir_s h,VV,mul_mul_mul_comm (stp _ _) (Y _ _ _) (stp _ _),sum_sub_distrib,←mul_sum,←sum_mul,Y_add,dt_self,ZL,PL_one]
    --> ⊢ … * (sa * r * u (r • ↑x) * (sa * r * u (r • ↑x))) = sa ^ 2 * r ^ 2 * (ck s k * ((stp (gam s k) r * ∑ i ∈ ms (Lk k), Y (Lk k) i ↑x) * u (r • ↑x) ^ 2) - 1 / 2 * (stp (gam s k) r * stp (gam s k) r * ((2 * ↑(Lk k) + 1) * 1) * u (r • ↑x) ^ 2))
    rcases stp_c H r with e|⟨_,_,_,_,e⟩ <;> simp only [e]; /-> e : ∀ (φ : ℕ → ℝ), stp φ r = 0  ⊢ 0 * … = sa ^ 2 * r ^ 2 * (ck s k * ((0 * ∑ i ∈ ms (Lk k), Y (Lk k) i ↑x) * u (r • ↑x) ^ 2) - 1 / 2 * (0 * 0 * ((2 * ↑(Lk k) + 1) * 1) * u (r • ↑x) ^ 2)) -/ simp
    --> left✝² : w✝ < J;  left✝¹ : rr w✝ < r;  left✝ : r ≤ rr (w✝ + 1);  e : ∀ (φ : ℕ → ℝ), stp φ r = φ w✝
    --> ⊢ (ck s k * gam s k w✝ - (2 * ↑(Lk k) + 1) / 2 * gam s k w✝ ^ 2) * … = sa ^ 2 * r ^ 2 * (ck s k * ((gam s k w✝ * ∑ i ∈ ms (Lk k), Y (Lk k) i ↑x) * u (r • ↑x) ^ 2) - 1 / 2 * (gam s k w✝ * gam s k w✝ * ((2 * ↑(Lk k) + 1) * 1) * u (r • ↑x) ^ 2))
    by_cases z : Lk k=0 <;> simp [ck,z,ms,Y_0] <;> ring
  have cU := UF_c c
  --> cU : ∀ (φ : ℕ → ℝ), Continuous (UF u φ)  ⊢ (long)
  have PB (l φ ψ) : ip (Pr l (UF u φ)) (UF u ψ)=BQ u l φ ψ := by simp only [Pr_ip _ _ (cU _),UF_Y H c,BQ]
  have gO (M φ A y) : gk s k M y*OF φ A y=OF (fun j => gam s k j*φ j) (fun x => Y (Lk k) M x*A x) y := by simp only [gk,OF,stp_m H]; /-> ⊢ stp (gam s k) ‖y‖ * Y (Lk k) M ↑(dir y) * (sa⁻¹ * A ↑(dir y) * (stp φ ‖y‖ / ‖y‖)) = sa⁻¹ * (Y (Lk k) M ↑(dir y) * A ↑(dir y)) * (stp (gam s k) ‖y‖ * stp φ ‖y‖ / ‖y‖) -/ ring
  have au (i m) : l2 (a i m) u=cf u (lh i) m (phi s k i) := by rw [ha,OF_u H c nu (p0 _) (Y_c _ _),UF_Y H c]
  have bu (M i m) : l2 (b M i m) u=∑ l∈range NL, ip (Pr l (YY (Lk k) M (lh i) m)) (UF u (bet s k i l)) := by
    simp only [hb,l2_sum (nb _ _ _) nu,OF_u H c nu (q0 _ _) (Pr_c _ _)]
  simp only [sum_sigma,←co.eq_1]; rw [sum_comm]; refine sum_congr rfl fun i h => ?_
  --> i : ℕ;  h : i ∈ range NH  ⊢ (long)
  have KK {f} (cf : Continuous f) : ∑ M∈ms (Lk k), ∑ m∈ms (lh i), ip (YY (Lk k) M (lh i) m) f*l2 (b M i m) u=∑ l∈range NL, tri (Lk k) (lh i) l*ip (Pr l (UF u (bet s k i l))) f := by
    simp only [bu,mul_sum,sum_comm (t := range NL)]; /-> ⊢ ∑ y ∈ range NL, ∑ x ∈ ms (Lk k), ∑ x_1 ∈ ms (lh i), ip (YY (Lk k) x (lh i) x_1) f * ip (Pr y (YY (Lk k) x (lh i) x_1)) (UF u (bet s k i y)) = … -/ exact sum_congr rfl fun l r => K1 K.L (hl h) (mem_range.1 r) (cU _) cf
  have T1 : ∑ M∈ms (Lk k), ∑ m∈ms (lh i), l2 (a i m) u*l2 (om (gk_b s k M) (b M i m)) u=∑ l∈range NL, tri (Lk k) l (lh i)*BQ u (lh i) (phi s k i) fun j => gam s k j*bet s k i l j := by
    simp only [au,om,hb,mul_sum,l2_sum (fun l => (nb _ _ _ l).mul (gk_b _ _ _)) nu,sum_comm (t := range NL)]; refine sum_congr rfl fun l r => ?_
    --> l : ℕ;  r : l ∈ range NL
    --> ⊢ ∑ x ∈ ms (Lk k), ∑ x_1 ∈ ms (lh i), cf u (lh i) x_1 (phi s k i) * l2 (fun x_2 => gk s k x x_2 * OF (bet s k i l) (Pr l (YY (Lk k) x (lh i) x_1)) x_2) u = …
    rw [sum_comm,BQ,mul_sum]; refine sum_congr rfl fun m _ => ?_
    --> m : ℕ;  x✝ : m ∈ ms (lh i)
    --> ⊢ ∑ x ∈ ms (Lk k), cf u (lh i) m (phi s k i) * l2 (fun x_1 => gk s k x x_1 * OF (bet s k i l) (Pr l (YY (Lk k) x (lh i) m)) x_1) u = tri (Lk k) l (lh i) * (cf u (lh i) m (phi s k i) * cf u (lh i) m fun j => gam s k j * bet s k i l j)
    rw [←mul_sum,mul_left_comm]; congr 1; rw [←UF_Y H c,←K2 K.L (hl h) (mem_range.1 r) m (cU _)]; refine sum_congr rfl fun M _ => ?_
    --> M : ℕ;  x✝ : M ∈ ms (Lk k)
    --> ⊢ l2 (fun x => gk s k M x * OF (bet s k i l) (Pr l (YY (Lk k) M (lh i) m)) x) u = ip (Pr l (YY (Lk k) M (lh i) m)) fun x => Y (Lk k) M x * UF u (fun j => gam s k j * bet s k i l j) x
    simp only [gO]; rw [OF_u H c nu (by simp [q0]) (by fun_prop)]; /-> ⊢ ip (fun x => Y (Lk k) M x * Pr l (YY (Lk k) M (lh i) m) x) (UF u fun j => gam s k j * bet s k i l j) = … -/ exact sI_eq _ fun x => by ring
  have T2 : ∑ M∈ms (Lk k), ∑ m∈ms (lh i), l2 (om (gk_b s k M) (a i m)) u*l2 (b M i m) u=∑ l∈range NL, tri (Lk k) (lh i) l*BQ u l (bet s k i l) fun j => gam s k j*phi s k i j := by
    simp only [←PB,←KK (cU _),om,ha,gO]; refine sum_congr rfl fun M _ => sum_congr rfl fun m _ => ?_
    --> M : ℕ;  x✝¹ : M ∈ ms (Lk k);  m : ℕ;  x✝ : m ∈ ms (lh i)
    --> ⊢ l2 (fun x => OF (fun j => gam s k j * phi s k i j) (fun x => Y (Lk k) M x * Y (lh i) m x) x) u * l2 (↑(b M i m)) u = ip (YY (Lk k) M (lh i) m) (UF u fun j => gam s k j * phi s k i j) * l2 (↑(b M i m)) u
    rw [OF_u H c nu (by simp [p0]) (by fun_prop)]; /-> ⊢ ip … … * l2 (↑(b M i m)) u = ip (YY (Lk k) M (lh i) m) (UF u fun j => gam s k j * phi s k i j) * l2 (↑(b M i m)) u -/ rfl
  have TB (t) (e : lh i=lh t) : ∑ M∈ms (Lk k), ∑ m∈ms (lh i), l2 (b M i m) u*l2 (b M t m) u=∑ l∈range NL, tri (Lk k) (lh i) l*BQ u l (bet s k i l) (bet s k t l) := by
    simp only [mul_comm (l2 (b _ i _).1 u) (l2 (b _ t _).1 u)]; simp only [bu _ t,←e,sum_mul,sum_comm (t := range NL)]; refine sum_congr rfl fun l r => ?_
    --> l : ℕ;  r : l ∈ range NL
    --> ⊢ ∑ x ∈ ms (Lk k), ∑ x_1 ∈ ms (lh i), ip (Pr l (YY (Lk k) x (lh i) x_1)) (UF u (bet s k t l)) * l2 (↑(b x i x_1)) u = …
    simp only [Pr_sym l (YY_c _ _ _ _) (cU _),ip_comm (Pr l _)]; rw [KK (Pr_c _ _)]; simp only [Pr_ie (Pr_e _ _) (cU _),mul_ite,mul_zero,sum_ite_eq',if_pos r]; /-> ⊢ tri (Lk k) (lh i) l * ip (UF u (bet s k i l)) (Pr l (UF u (bet s k t l))) = … -/ rw [ip_comm,PB,BQ_comm]
  have T3 : ∑ M∈ms (Lk k), ∑ m∈ms (lh i), ∑ t∈range NH, ∑ n∈ms (lh t), l2 (b M i m) (b M t n)*(l2 (a i m) u*l2 (a t n) u)=∑ t∈range NH, (if lh i=lh t then bb s k i t else 0)*BQ u (lh i) (phi s k i) (phi s k t) := by
    simp only [sum_comm (t := range NH)]; refine sum_congr rfl fun t _ => ?_
    --> t : ℕ;  x✝ : t ∈ range NH
    --> ⊢ ∑ x ∈ ms (Lk k), ∑ x_1 ∈ ms (lh i), ∑ n ∈ ms (lh t), l2 ↑(b x i x_1) ↑(b x t n) * (l2 (↑(a i x_1)) u * l2 (↑(a t n)) u) = …
    rw [sum_comm,BQ,mul_sum]; refine sum_congr rfl fun m p => ?_
    --> m : ℕ;  p : m ∈ ms (lh i)
    --> ⊢ ∑ x ∈ ms (Lk k), ∑ n ∈ ms (lh t), l2 ↑(b x i m) ↑(b x t n) * (l2 (↑(a i m)) u * l2 (↑(a t n)) u) = … * (cf u (lh i) m (phi s k i) * cf u (lh i) m (phi s k t))
    rw [sum_comm,sum_congr rfl fun n q => by rw [←sum_mul,bB h p q]]; split_ifs with e; simp [au,←e,p,-mem_range]; /-> e : ¬lh i = lh t  ⊢ ∑ x ∈ ms (lh t), bb s k i t * 0 * (l2 (↑(a i m)) u * l2 (↑(a t x)) u) = 0 * … -/ simp
  have T4 : ∑ M∈ms (Lk k), ∑ m∈ms (lh i), ∑ t∈range NH, ∑ n∈ms (lh t), l2 (a i m) (a t n)*(l2 (b M i m) u*l2 (b M t n) u)=∑ l∈range NL, tri (Lk k) (lh i) l*∑ t∈range NH, (if lh i=lh t then ff s k i t else 0)*BQ u l (bet s k i l) (bet s k t l) := by
    simp only [mul_sum,sum_comm (t := range NH)]; refine sum_congr rfl fun t _ => ?_
    --> t : ℕ;  x✝ : t ∈ range NH
    --> ⊢ ∑ x ∈ ms (Lk k), ∑ x_1 ∈ ms (lh i), ∑ n ∈ ms (lh t), l2 ↑(a i x_1) ↑(a t n) * (l2 (↑(b x i x_1)) u * l2 (↑(b x t n)) u) = ∑ x ∈ range NL, tri (Lk k) (lh i) x * (… * BQ u x (bet s k i x) (bet s k t x))
    rw [sum_congr rfl fun M _ => sum_congr rfl fun m p => sum_congr rfl fun n q => by rw [aa p q]]; split_ifs with e; swap; /-> e : ¬lh i = lh t  ⊢ ∑ x ∈ ms (Lk k), ∑ x_1 ∈ ms (lh i), ∑ x_2 ∈ ms (lh t), ff s k i t * 0 * (l2 (↑(b x i x_1)) u * l2 (↑(b x t x_2)) u) = ∑ x ∈ range NL, tri (Lk k) (lh i) x * (0 * BQ u x (bet s k i x) (bet s k t x)) -/ simp
    --> e : lh i = lh t
    --> ⊢ ∑ x ∈ ms (Lk k), ∑ x_1 ∈ ms (lh i), ∑ x_2 ∈ ms (lh t), (ff s k i t * if x_1 = x_2 then 1 else 0) * (l2 (↑(b x i x_1)) u * l2 (↑(b x t x_2)) u) = ∑ x ∈ range NL, tri (Lk k) (lh i) x * (ff s k i t * BQ u x (bet s k i x) (bet s k t x))
    simp only [mul_left_comm _ (ff s k i t),←mul_sum,←TB t e]; /-> ⊢ … = ff s k i t * ∑ M ∈ ms (Lk k), ∑ m ∈ ms (lh i), l2 (↑(b M i m)) u * l2 (↑(b M t m)) u -/ simp [←e,mul_sum,-mem_range]
  have T5 : ∑ M∈ms (Lk k), ∑ m∈ms (lh i), alp s k i*l2 (a i m) (a i m)*(l2 (b M i m) u*l2 (b M i m) u)=alp s k i*ff s k i i*∑ l∈range NL, tri (Lk k) (lh i) l*BQ u l (bet s k i l) (bet s k i l) := by
    rw [←TB i rfl]; simp only [mul_sum]; /-> ⊢ … = ∑ x ∈ ms (Lk k), ∑ i_1 ∈ ms (lh i), alp s k i * ff s k i i * (l2 (↑(b x i i_1)) u * l2 (↑(b x i i_1)) u) -/ exact sum_congr rfl fun M _ => sum_congr rfl fun m p => by rw [aa1 p]
  have T6 : ∑ M∈ms (Lk k), ∑ m∈ms (lh i), (1-alp s k i)*l2 (b M i m) (b M i m)*(l2 (a i m) u*l2 (a i m) u)=(1-alp s k i)*bb s k i i*BQ u (lh i) (phi s k i) (phi s k i) := by
    rw [sum_comm,BQ,mul_sum]; /-> ⊢ ∑ y ∈ ms (lh i), ∑ x ∈ ms (Lk k), (1 - alp s k i) * l2 ↑(b x i y) ↑(b x i y) * (l2 (↑(a i y)) u * l2 (↑(a i y)) u) = ∑ i_1 ∈ ms (lh i), (1 - alp s k i) * bb s k i i * (cf u (lh i) i_1 (phi s k i) * cf u (lh i) i_1 (phi s k i)) -/ exact sum_congr rfl fun m p => by rw [←sum_mul,←mul_sum,bB1 h p,au]
  simp only [sum_sub_distrib,←mul_sum]; rw [T1,T2,T3,T4,T5,T6]
  unfold HV PV; simp only [BQ_add,BQ_sub,BQ_mul,BQ_sum]
  simp only [mul_sub (tri _ _ _),sum_sub_distrib,mul_left_comm (tri _ _ _),←mul_sum]; ring
lemma compress (s u) (h : ∀ i<NH, lh i<NL) : ∑ l∈range NL, ∑ m∈ms l, LQ s l (XX u l m)=∑ k∈range NK, ∑ i∈range NH, (BQ u (lh i) (phi s k i) (HV s k i)+∑ l∈range NL, BQ u l (bet s k i l) (PV s k i l)) := by
  have e (l) : ∑ m∈ms l, LQ s l (XX u l m)=∑ n∈range NB, BQ u l (chi n) fun j => XT s l j n := sum_comm
  simp only [e,XT,BQ_sum,BQ_add,BQ_mul,sum_comm (t := range NK)]; refine sum_congr rfl fun k _ => ?_
  --> k : ℕ;  x✝ : k ∈ range NK
  --> ⊢ ∑ x ∈ range NL, ∑ x_1 ∈ range NB, ∑ x_2 ∈ range NH, ((if lh x_2 = x then fc s k x_2 x_1 else 0) * BQ u x (chi x_1) (HV s k x_2) + bc s k x_2 x x_1 * BQ u x (chi x_1) (PV s k x_2 x)) = …
  simp only [sum_comm (t := range NH)]; refine sum_congr rfl fun i p => ?_
  --> i : ℕ;  p : i ∈ range NH
  --> ⊢ ∑ x ∈ range NL, ∑ x_1 ∈ range NB, ((if lh i = x then fc s k i x_1 else 0) * BQ u x (chi x_1) (HV s k i) + bc s k i x x_1 * BQ u x (chi x_1) (PV s k i x)) = BQ u (lh i) (phi s k i) (HV s k i) + …
  simp only [BQ_comm u _ _ (HV _ _ _),BQ_comm u _ _ (PV _ _ _ _)]; unfold phi bet; simp only [BQ_sum,BQ_mul,sum_add_distrib]; /-> ⊢ ∑ x ∈ range NL, ∑ x_1 ∈ range NB, … * BQ u x (HV s k i) (chi x_1) + ∑ x ∈ range NL, ∑ x_1 ∈ range NB, bc s k i x x_1 * BQ u x (PV s k i x) (chi x_1) = ∑ x ∈ range NB, fc s k i x * BQ u (lh i) (HV s k i) (chi x) + ∑ x ∈ range NL, ∑ x_1 ∈ range NB, bc s k i x x_1 * BQ u x (PV s k i x) (chi x_1) -/ simp [h i (mem_range.1 p)]
lemma flat (n k) (f : ℕ→ℕ→ℝ) : ∑ i∈range (n*k), f (i/n) (i%n)=∑ l∈range k, ∑ i∈range n, f l i := by
  induction k with
  | zero => simp
  | succ k h =>
    rw [Nat.mul_succ,sum_range_add,h,sum_range_succ]; congr 1; refine sum_congr rfl fun i p => ?_; rw [mem_range] at p
    simp [Nat.mul_add_div (show 0<n by omega),Nat.div_eq_of_lt p,Nat.mod_eq_of_lt p]
lemma gram (s t : Finset ℕ) (X Z : ℕ→ℝ) (p q : ℕ→ℕ→ℝ) : ∑ i∈s, ∑ j∈s, X i*(∑ n∈t, p n i*q n j)*Z j=∑ n∈t, (∑ i∈s, p n i*X i)*∑ i∈s, q n i*Z i := by
  simp only [sum_mul_sum]; simp only [mul_sum,sum_mul,sum_comm (s := s) (t := t)]; (repeat refine sum_congr rfl fun _ _ => ?_); /-> x✝⁵ : ℕ;  x✝⁴ : x✝⁵ ∈ t;  x✝³ : ℕ;  x✝² : x✝³ ∈ s;  x✝¹ : ℕ;  x✝ : x✝¹ ∈ s  ⊢ X x✝³ * (p x✝⁵ x✝³ * q x✝⁵ x✝¹) * Z x✝¹ = p x✝⁵ x✝³ * X x✝³ * (q x✝⁵ x✝¹ * Z x✝¹) -/ ring
def PQ (s u) := ∑ l∈range NL, ∑ m∈ms l, ((if l<3 ∧ m=0 then 0 else 1 : ℕ):ℝ)*∑ n∈range NP, cf u l m (pv s l n)^2+∑ n∈range (3*NP), (∑ l∈range 3, cf u l 0 (jv s l n))^2
lemma PQ_lc (H : HR) (s) : LC (PQ s) fun _ => CP s := by
  refine .add (.sum _ fun l _ => .sum _ fun m p => .mul (.sum _ fun n _ => ?_) _) (.sum _ fun n _ => ?_)
  --> l : ℕ;  x✝¹ : l ∈ range NL;  m : ℕ;  p : m ∈ ms l;  n : ℕ;  x✝ : n ∈ range NP
  --> ⊢ LC (fun u => cf u l m (pv s l n) ^ 2) fun x => 2 * ∑ j ∈ range J, hh j * (pv s l n j * pv s l n j)
  · have z : pv s l n 0=0 := by simp [pv]
    refine (LC.of fun f n => Lo.pauli n ⟨_,OF_n H z (Y_c l m)⟩).cg (fun u c nu => ?_) fun _ => ?_
    --> u : Space → ℝ;  c : Continuous u;  nu : Nice u
    --> ⊢ l2 (↑⟨OF (pv s l n) (Y l m), ⋯⟩) u ^ 2 = cf u l m (pv s l n) ^ 2
    · simp only [OF_u H c nu z (Y_c _ _),UF_Y H c]
    --> x✝ : WF  ⊢ 2 * l2 ↑⟨OF (pv s l n) (Y l m), ⋯⟩ ↑⟨OF (pv s l n) (Y l m), ⋯⟩ = …
    · simp [OF_OF H z z (Y_c _ _) (Y_c _ _),Y_o p p,rd]
  --> n : ℕ;  x✝ : n ∈ range (3 * NP)
  --> ⊢ LC (fun u => (∑ l ∈ range 3, cf u l 0 (jv s l n)) ^ 2) fun x => 2 * ∑ l ∈ range 3, ∑ j ∈ range J, hh j * (jv s l n j * jv s l n j)
  · have z (l) : jv s l n 0=0 := by simp [jv]
    have N (l) := OF_n H (z l) (Y_c l 0)
    --> N : ∀ (l : ℕ), Nice (OF (jv s l n) (Y l 0))
    have p (l) : 0∈ms l := by simp
    refine (LC.of fun f n => Lo.pauli n ⟨_,.sum (range 3) N⟩).cg (fun u c nu => ?_) fun _ => ?_
    --> u : Space → ℝ;  c : Continuous u;  nu : Nice u
    --> ⊢ l2 (↑⟨fun x => ∑ i ∈ range 3, OF (jv s i n) (Y i 0) x, ⋯⟩) u ^ 2 = (∑ l ∈ range 3, cf u l 0 (jv s l n)) ^ 2
    · simp only [l2_sum N nu,OF_u H c nu (z _) (Y_c _ _),UF_Y H c]
    --> x✝ : WF
    --> ⊢ 2 * l2 ↑⟨fun x => ∑ i ∈ range 3, OF (jv s i n) (Y i 0) x, ⋯⟩ ↑⟨fun x => ∑ i ∈ range 3, OF (jv s i n) (Y i 0) x, ⋯⟩ = …
    · simp only [l2_sum N (.sum _ N),l2_sum' N (N _),OF_OF H (z _) (z _) (Y_c _ _) (Y_c _ _),Y_o (p _) (p _)]; /-> ⊢ (2 * ∑ x ∈ range 3, ∑ x_1 ∈ range 3, rd (jv s x n) (jv s x_1 n) * if x = x_1 then if True then 1 else 0 else 0) = … -/ simp [rd,-mem_range]
lemma psd_all (H : HR) {s} (A : ∀ l<NL, l=0 ∨ psd J fun i j => MM s l i j+∑ n∈range NP, pv s l n i*pv s l n j) (B : psd (J*3) fun i j => JM s (i/J) (i%J) (j/J) (j%J)) (u) :
    0≤∑ l∈range NL, ∑ m∈ms l, TQ s l (XX u l m)-∑ j∈range J, CQ s (XX u · 0) j+PQ s u := by
  have a := sum_le_sum (s := range NL) fun l p => sum_le_sum (s := ms l) fun m q => show (if m=0 then if l∈range 3 then TQ s l (XX u l m) else 0 else 0)≤TQ s l (XX u l m)+((if l<3 ∧ m=0 then 0 else 1 : ℕ):ℝ)*∑ n∈range NP, cf u l m (pv s l n)^2 by
    rw [mem_range] at p q
    --> p : l < NL;  q : m < 2 * l + 1
    by_cases h : l<3 ∧ m=0; /-> h : l < 3 ∧ m = 0 -/ simp [h]
    --> h : ¬(l < 3 ∧ m = 0)
    have := (A l p).resolve_left (by omega) (XX u l m); simp only [mul_add,add_mul,sum_add_distrib,gram] at this
    rw [←ite_and,if_neg (by rw [mem_range]; tauto),if_neg h]; /-> ⊢ 0 ≤ TQ s l (XX u l m) + ↑1 * ∑ n ∈ range NP, cf u l m (pv s l n) ^ 2 -/ simpa [TQ,cf,sq] using this
  --> a : (∑ i ∈ range NL, ∑ i_1 ∈ ms i, if i_1 = 0 then if i ∈ range 3 then TQ s i (XX u i i_1) else 0 else 0) ≤ ∑ i ∈ range NL, ∑ i_1 ∈ ms i, (TQ s i (XX u i i_1) + ↑(if i < 3 ∧ i_1 = 0 then 0 else 1) * ∑ n ∈ range NP, cf u i i_1 (pv s i n) ^ 2)
  have p (l) : 0∈ms l := by simp
  simp only [sum_ite_eq',p,if_true,sum_ite_mem,inter_eq_right.2 (range_mono H.l),sum_add_distrib] at a
  --> a : ∑ x ∈ range 3, TQ s x (XX u x 0) ≤ ∑ x ∈ range NL, ∑ x_1 ∈ ms x, TQ s x (XX u x x_1) + ∑ x ∈ range NL, ∑ x_1 ∈ ms x, ↑(if x < 3 ∧ x_1 = 0 then 0 else 1) * ∑ n ∈ range NP, cf u x x_1 (pv s x n) ^ 2
  have b := B fun i => XX u (i/J) 0 (i%J)
  --> b : 0 ≤ ∑ i ∈ range (J * 3), ∑ j ∈ range (J * 3), XX u (i / J) 0 (i % J) * (fun i j => JM s (i / J) (i % J) (j / J) (j % J)) i j * XX u (j / J) 0 (j % J)
  rw [flat J 3 fun l i => ∑ j∈range (J*3), XX u l 0 i*JM s l i (j/J) (j%J)*XX u (j/J) 0 (j%J)] at b
  --> b : 0 ≤ ∑ l ∈ range 3, ∑ i ∈ range J, ∑ j ∈ range (J * 3), XX u l 0 i * JM s l i (j / J) (j % J) * XX u (j / J) 0 (j % J)
  have e (l i) := flat J 3 fun k j => XX u l 0 i*JM s l i k j*XX u k 0 j
  --> e : ∀ (l i : ℕ), ∑ i_1 ∈ range (J * 3), XX u l 0 i * JM s l i (i_1 / J) (i_1 % J) * XX u (i_1 / J) 0 (i_1 % J) = ∑ l_1 ∈ range 3, ∑ i_1 ∈ range J, XX u l 0 i * JM s l i l_1 i_1 * XX u l_1 0 i_1
  simp only [e,sum_comm (s := range J) (t := range 3)] at b
  --> b : 0 ≤ ∑ x ∈ range 3, ∑ y ∈ range 3, ∑ x_1 ∈ range J, ∑ i ∈ range J, XX u x 0 x_1 * JM s x x_1 y i * XX u y 0 i
  simp only [JM,mul_add,add_mul,mul_sub,sub_mul,sum_add_distrib,sum_sub_distrib,gram] at b
  have b : 0≤∑ l∈range 3, TQ s l (XX u l 0)+∑ n∈range (3*NP), (∑ l∈range 3, cf u l 0 (jv s l n))^2-∑ j∈range J, CQ s (XX u · 0) j := by
    refine b.trans_eq (congrArg₂ _ (congrArg₂ _ ?_ ?_) ?_)
    --> ⊢ ∑ x ∈ range 3, ∑ x_1 ∈ range 3, ∑ x_2 ∈ range J, ∑ x_3 ∈ range J, (XX u x 0 x_2 * if x = x_1 then MM s x x_2 x_3 else 0) * XX u x_1 0 x_3 = ∑ l ∈ range 3, TQ s l (XX u l 0)
    · simp [sum_range_succ,TQ]
    --> ⊢ ∑ x ∈ range 3, ∑ x_1 ∈ range 3, ∑ n ∈ range (3 * NP), (∑ i ∈ range J, jv s x n i * XX u x 0 i) * ∑ i ∈ range J, jv s x_1 n i * XX u x_1 0 i = …
    · simp only [←cf.eq_1,sq,sum_mul_sum,sum_comm (t := range (3*NP))]
    --> ⊢ ∑ x ∈ range 3, ∑ x_1 ∈ range 3, ∑ x_2 ∈ range J, ∑ x_3 ∈ range J, (XX u x 0 x_2 * if x_2 = x_3 then (if x = 0 ∧ x_1 = 1 then 2 * o1 s x_3 else if x = 0 ∧ x_1 = 2 then 2 * o2 s x_3 else if x = 1 ∧ x_1 = 1 then oz s x_3 else 0) / hh x_3 else 0) * XX u x_1 0 x_3 = …
    · simp [sum_range_succ,-mem_range]; simp only [←sum_add_distrib]; /-> ⊢ ∑ x ∈ range J, (XX u 0 0 x * (2 * o1 s x / hh x) * XX u 1 0 x + XX u 0 0 x * (2 * o2 s x / hh x) * XX u 2 0 x + XX u 1 0 x * (oz s x / hh x) * XX u 1 0 x) = … -/ exact sum_congr rfl fun _ _ => by unfold CQ; /-> x✝ : x✝¹ ∈ range J  ⊢ XX u 0 0 x✝¹ * (2 * o1 s x✝¹ / hh x✝¹) * XX u 1 0 x✝¹ + XX u 0 0 x✝¹ * (2 * o2 s x✝¹ / hh x✝¹) * XX u 2 0 x✝¹ + XX u 1 0 x✝¹ * (oz s x✝¹ / hh x✝¹) * XX u 1 0 x✝¹ = (oz s x✝¹ * ((fun x => XX u x 0) 1 x✝¹ * (fun x => XX u x 0) 1 x✝¹) + 2 * o1 s x✝¹ * ((fun x => XX u x 0) 0 x✝¹ * (fun x => XX u x 0) 1 x✝¹) + 2 * o2 s x✝¹ * ((fun x => XX u x 0) 0 x✝¹ * (fun x => XX u x 0) 2 x✝¹)) / hh x✝¹ -/ ring
  unfold PQ; /-> ⊢ 0 ≤ … + (∑ l ∈ range NL, ∑ m ∈ ms l, ↑(if l < 3 ∧ m = 0 then 0 else 1) * ∑ n ∈ range NP, cf u l m (pv s l n) ^ 2 + ∑ n ∈ range (3 * NP), (∑ l ∈ range 3, cf u l 0 (jv s l n)) ^ 2) -/ linarith
lemma ty_e {l} (h : l<NL) (n x) : PL l (x+cm n)=∑ k∈range NL, ty n l k*x^k := by
  simp only [zc_sum l _ h,ty,sum_mul]; rw [sum_comm]; refine sum_congr rfl fun a p => ?_
  --> a : ℕ;  p : a ∈ range NL
  --> ⊢ zc l a * (x + cm n) ^ a = ∑ x_1 ∈ range NL, zc l a * (cm n ^ (a - x_1) * ↑(a.choose x_1)) * x ^ x_1
  rw [add_pow,sum_subset (range_mono (show a+1≤NL from mem_range.1 p)) fun k _ q => by simp at q; simp [Nat.choose_eq_zero_of_lt q],mul_sum]; /-> ⊢ ∑ i ∈ range NL, zc l a * (x ^ i * cm n ^ (a - i) * ↑(a.choose i)) = … -/ exact sum_congr rfl fun _ _ => by ring
lemma node (H : HR) (w : ℕ→ℝ) {n a c ρ A0 B0 A1 B1} (a0 : 0≤a) (r0 : 0<ρ) (hc : lo n≤c ∧ c≤hi n) (hr : ρ^2≤ max (A0-B0*c) (A1-B1*c))
    (h : 0< min (tangent a (max (A0-B0*lo n) (A1-B1*lo n))+(∑ l∈range NL, w l*ty n l 1)*cw n) (tangent a (max (A0-B0*hi n) (A1-B1*hi n))-(∑ l∈range NL, w l*ty n l 1)*cw n)-∑ l∈range NL, (w l*ty n l 0+|w l| *te n l)) :
    ∑ l∈range NL, w l*PL l c≤1/ρ := by
  obtain ⟨c0,c1⟩ := hc
  --> c0 : lo n ≤ c;  c1 : c ≤ hi n
  have x : |c-cm n|≤cw n := by unfold cm cw; /-> ⊢ |c - (lo n + hi n) / 2| ≤ (hi n - lo n) / 2 -/ exact abs_le.2 ⟨by linarith,by linarith⟩
  have T : ∑ l∈range NL, w l*PL l c≤∑ l∈range NL, (w l*ty n l 0+|w l| *te n l)+(∑ l∈range NL, w l*ty n l 1)*(c-cm n) := by
    rw [sum_mul,←sum_add_distrib]; refine sum_le_sum fun l p => ?_
    --> l : ℕ;  p : l ∈ range NL
    --> ⊢ w l * PL l c ≤ w l * ty n l 0 + |w l| * te n l + w l * ty n l 1 * (c - cm n)
    have e := ty_e (mem_range.1 p) n (c-cm n)
    --> e : PL l (c - cm n + cm n) = ∑ k ∈ range NL, ty n l k * (c - cm n) ^ k
    rw [sub_add_cancel,show NL=2+(NL-2) by have := H.l; omega,sum_range_add,sum_range_succ,sum_range_one] at e
    --> e : PL l c = ty n l 0 * (c - cm n) ^ 0 + ty n l 1 * (c - cm n) ^ 1 + ∑ x ∈ range (NL - 2), ty n l (2 + x) * (c - cm n) ^ (2 + x)
    have : w l*∑ k∈range (NL-2), ty n l (2+k)*(c-cm n)^(2+k)≤|w l| *te n l := (le_abs_self _).trans (by
      --> ⊢ |w l * ∑ k ∈ range (NL - 2), ty n l (2 + k) * (c - cm n) ^ (2 + k)| ≤ |w l| * te n l
      rw [abs_mul]; gcongr; /-> ⊢ |∑ k ∈ range (NL - 2), ty n l (2 + k) * (c - cm n) ^ (2 + k)| ≤ te n l -/ exact (abs_sum_le_sum_abs _ _).trans (sum_le_sum fun k _ => by rw [abs_mul,abs_pow]; /-> k : ℕ;  x✝ : k ∈ range (NL - 2)  ⊢ |ty n l (2 + k)| * |c - cm n| ^ (2 + k) ≤ |ty n l (2 + k)| * cw n ^ (2 + k) -/ gcongr))
    rw [e]; /-> ⊢ w l * (ty n l 0 * (c - cm n) ^ 0 + ty n l 1 * (c - cm n) ^ 1 + ∑ x ∈ range (NL - 2), ty n l (2 + x) * (c - cm n) ^ (2 + x)) ≤ … -/ linarith
  rw [sub_pos,lt_min_iff] at h; obtain ⟨h0,h1⟩ := h
  --> h0 : ∑ l ∈ range NL, (w l * ty n l 0 + |w l| * te n l) < tangent a (max (A0 - B0 * lo n) (A1 - B1 * lo n)) + (∑ l ∈ range NL, w l * ty n l 1) * cw n
  --> h1 : ∑ l ∈ range NL, (w l * ty n l 0 + |w l| * te n l) < tangent a (max (A0 - B0 * hi n) (A1 - B1 * hi n)) - (∑ l ∈ range NL, w l * ty n l 1) * cw n
  generalize ∑ l∈range NL, w l*ty n l 1=v at *; generalize ∑ l∈range NL, (w l*ty n l 0+|w l| *te n l)=z at *
  --> v z : ℝ;  T : ∑ l ∈ range NL, w l * PL l c ≤ z + v * (c - cm n)
  --> h0 : z < tangent a (max (A0 - B0 * lo n) (A1 - B1 * lo n)) + v * cw n
  --> h1 : z < tangent a (max (A0 - B0 * hi n) (A1 - B1 * hi n)) - v * cw n
  have t : tangent a (ρ^2)≤1/ρ := by rw [le_div_iff₀ r0,tangent]; /-> ⊢ a * (3 - a * a * ρ ^ 2) / 2 * ρ ≤ 1 -/ linarith [show 0≤(a*ρ-1)^2*(a*ρ+2) by positivity]
  obtain ⟨A,B,p,q⟩ : ∃ A B, ρ^2≤A-B*c ∧ ∀ c, A-B*c≤ max (A0-B0*c) (A1-B1*c) := by
    rcases le_max_iff.1 hr with k|k; /-> k : ρ ^ 2 ≤ A0 - B0 * c -/ exacts [⟨_,_,k,fun _ => le_max_left _ _⟩,⟨_,_,k,fun _ => le_max_right _ _⟩]
  unfold tangent cm cw at *
  --> x : |c - (lo n + hi n) / 2| ≤ (hi n - lo n) / 2
  --> T : ∑ l ∈ range NL, w l * PL l c ≤ z + v * (c - (lo n + hi n) / 2)
  --> h0 : z < a * (3 - a * a * max (A0 - B0 * lo n) (A1 - B1 * lo n)) / 2 + v * ((hi n - lo n) / 2)
  --> h1 : z < a * (3 - a * a * max (A0 - B0 * hi n) (A1 - B1 * hi n)) / 2 - v * ((hi n - lo n) / 2)
  --> t : a * (3 - a * a * ρ ^ 2) / 2 ≤ 1 / ρ
  rcases le_total 0 (a^3*B/2-v) with k|k
  --> k : 0 ≤ a ^ 3 * B / 2 - v
  · linear_combination T+t+h0.le+a^3/2*(p+q (lo n))+mul_le_mul_of_nonneg_left c0 k
  --> k : a ^ 3 * B / 2 - v ≤ 0
  · linear_combination T+t+h1.le+a^3/2*(p+q (hi n))+mul_le_mul_of_nonpos_left c1 k
def HT := lo 1= -1 ∧ hi 1=1 ∧ ∀ n<512, n=0 ∨ lo (4*n)=lo n ∧ lo (4*n+1)=hi (4*n) ∧ lo (4*n+2)=hi (4*n+1) ∧ lo (4*n+3)=hi (4*n+2) ∧ hi (4*n+3)=hi n
lemma pair_ok (H : HR) (T : HT) {s} (L : ∀ k<NK, Lk k<NL) (P : ∀ i<J, ∀ j< i+1, pair s i j=1) (x y : Space) (ne : x≠y) : ∑ k∈range NK, ∑ M∈ms (Lk k), gk s k M x*gk s k M y≤1/‖x-y‖ := by
  wlog o : ‖y‖≤‖x‖
  --> this : HR → HT → ∀ {s : ℕ}, (∀ k < NK, Lk k < NL) → (∀ i < J, ∀ j < i + 1, pair s i j = 1) → ∀ (x y : Space), x ≠ y → ‖y‖ ≤ ‖x‖ → ∑ k ∈ range NK, ∑ M ∈ ms (Lk k), gk s k M x * gk s k M y ≤ 1 / ‖x - y‖
  --> o : ¬‖y‖ ≤ ‖x‖
  · simpa only [norm_sub_rev x,mul_comm] using this H T L P y x ne.symm (by linarith)
  --> o : ‖y‖ ≤ ‖x‖
  rcases stp_c H ‖x‖ with e|⟨i,hi',x0,x1,e⟩; /-> e : ∀ (φ : ℕ → ℝ), stp φ ‖x‖ = 0 -/ simp [gk,e]
  --> i : ℕ;  hi' : i < J;  x0 : rr i < ‖x‖;  x1 : ‖x‖ ≤ rr (i + 1);  e : ∀ (φ : ℕ → ℝ), stp φ ‖x‖ = φ i
  rcases stp_c H ‖y‖ with f|⟨j,hj,y0,y1,f⟩; /-> f : ∀ (φ : ℕ → ℝ), stp φ ‖y‖ = 0 -/ simp [gk,f]
  --> j : ℕ;  hj : j < J;  y0 : rr j < ‖y‖;  y1 : ‖y‖ ≤ rr (j + 1);  f : ∀ (φ : ℕ → ℝ), stp φ ‖y‖ = φ j
  have P := P i hi' j (by by_contra! k; /-> k : i + 1 ≤ j  ⊢ False -/ linarith [H.mono k hj.le])
  --> P : pair s i j = 1
  have r0 := norm_sub_pos_iff.2 ne
  --> r0 : 0 < ‖x - y‖
  have d := dist_s ‖x‖ ‖y‖ (dir x) (dir y); rw [dir_e,dir_e,dt_comm] at d
  --> d : ‖x - y‖ = √(‖x‖ ^ 2 + ‖y‖ ^ 2 - 2 * ‖x‖ * ‖y‖ * dt (dir x) (dir y))
  have d : ‖x-y‖^2=‖x‖^2+‖y‖^2-2*‖x‖*‖y‖*dt (dir x) (dir y) := by rw [d] at r0 ⊢; /-> r0 : 0 < √(‖x‖ ^ 2 + ‖y‖ ^ 2 - 2 * ‖x‖ * ‖y‖ * dt (dir x) (dir y))  ⊢ √(‖x‖ ^ 2 + ‖y‖ ^ 2 - 2 * ‖x‖ * ‖y‖ * dt (dir x) (dir y)) ^ 2 = … -/ exact Real.sq_sqrt (Real.sqrt_pos.1 r0).le
  obtain ⟨c0,c1⟩ := dt_mem (dir x) (dir y)
  --> c0 : -1 ≤ dt (dir x) (dir y);  c1 : dt (dir x) (dir y) ≤ 1
  simp only [gk,e,f,mul_mul_mul_comm (gam _ _ _) (Y _ _ _),←mul_sum,Y_add]
  --> ⊢ ∑ x_1 ∈ range NK, gam s x_1 i * gam s x_1 j * ZL (Lk x_1) (dt (dir x) (dir y)) ≤ 1 / ‖x - y‖
  generalize dt (dir x) (dir y)=c at *
  --> c : ℝ;  d✝ : ‖x - y‖ = √(‖x‖ ^ 2 + ‖y‖ ^ 2 - 2 * ‖x‖ * ‖y‖ * c)
  --> d : ‖x - y‖ ^ 2 = ‖x‖ ^ 2 + ‖y‖ ^ 2 - 2 * ‖x‖ * ‖y‖ * c;  c0 : -1 ≤ c;  c1 : c ≤ 1
  --> ⊢ ∑ x ∈ range NK, gam s x i * gam s x j * ZL (Lk x) c ≤ 1 / ‖x - y‖
  have hr : ‖x-y‖^2≤ max (rr (i+1)^2+rr j^2-2*rr (i+1)*rr j*c) (rr (i+1)^2+rr (j+1)^2-2*rr (i+1)*rr (j+1)*c) := by
    have := mul_le_of_le_one_right (norm_nonneg y) c1
    --> this : ‖y‖ * c ≤ ‖y‖
    have : 0≤(rr (i+1)-‖x‖)*(rr (i+1)+‖x‖-2*‖y‖*c) := mul_nonneg (by linarith) (by linarith)
    rcases le_total ‖y‖ (rr (i+1)*c) with k|k; /-> k : ‖y‖ ≤ rr (i + 1) * c -/ exacts [le_max_of_le_left (by nlinarith only [d,this,k,y0]),le_max_of_le_right (by nlinarith only [d,this,k,y1])]
  have S {n} (h : lo n≤c ∧ c≤hi n) (a : n≠0 ∧ n<512) : ∃ p<4, lo (4*n+p)≤c ∧ c≤hi (4*n+p) := by
    obtain ⟨a0,a1,a2,a3,a4⟩ := (T.2.2 n a.2).resolve_left a.1
    --> a0 : lo (4 * n) = lo n;  a1 : lo (4 * n + 1) = hi (4 * n);  a2 : lo (4 * n + 2) = hi (4 * n + 1)
    --> a3 : lo (4 * n + 3) = hi (4 * n + 2);  a4 : hi (4 * n + 3) = hi n
    by_contra! k; have b := k 0 (by simp) (a0.trans_le h.1)
    --> k : ∀ p < 4, lo (4 * n + p) ≤ c → hi (4 * n + p) < c;  b : hi (4 * n + 0) < c  ⊢ False
    linarith [k 3 (by simp) (a3.trans_le (k 2 (by simp) (a2.trans_le (k 1 (by simp) (a1.trans_le b.le)).le)).le),h.2]
  trans ∑ l∈range NL, ((2*(l:ℝ)+1)*∑ k∈range NK, if Lk k=l then gam s k i*gam s k j else 0)*PL l c
  --> ⊢ … ≤ ∑ l ∈ range NL, ((2 * ↑l + 1) * ∑ k ∈ range NK, if Lk k = l then gam s k i * gam s k j else 0) * PL l c
  · simp only [mul_sum,sum_mul]; rw [sum_comm]; refine sum_le_sum fun k h => le_of_eq ?_; simp [L k (mem_range.1 h),ZL]; /-> k : ℕ;  h : k ∈ range NK  ⊢ gam s k i * gam s k j * ((2 * ↑(Lk k) + 1) * PL (Lk k) c) = (2 * ↑(Lk k) + 1) * (gam s k i * gam s k j) * PL (Lk k) c -/ ring
  --> ⊢ ∑ l ∈ range NL, ((2 * ↑l + 1) * ∑ k ∈ range NK, if Lk k = l then gam s k i * gam s k j else 0) * PL l c ≤ 1 / ‖x - y‖
  simp only [pair] at P; have P := Classical.byContradiction fun h => zero_ne_one ((if_neg h).symm.trans P)
  have h : lo 1≤c ∧ c≤hi 1 := ⟨T.1.trans_le c0,c1.trans T.2.1.ge⟩
  iterate 4
    obtain ⟨p,q,h⟩ := S h (by omega)
    rcases P p q with P|P
    exact node H _ (by positivity) r0 h hr P
  --> q✝² : p✝² < 4;  h✝² : lo (4 * 1 + p✝²) ≤ c ∧ c ≤ hi (4 * 1 + p✝²);  q✝¹ : p✝¹ < 4
  --> h✝¹ : lo (4 * (4 * 1 + p✝²) + p✝¹) ≤ c ∧ c ≤ hi (4 * (4 * 1 + p✝²) + p✝¹);  q✝ : p✝ < 4
  --> h✝ : lo (4 * (4 * (4 * 1 + p✝²) + p✝¹) + p✝) ≤ c ∧ c ≤ hi (4 * (4 * (4 * 1 + p✝²) + p✝¹) + p✝);  p : ℕ
  --> q : p < 4
  --> h : lo (4 * (4 * (4 * (4 * 1 + p✝²) + p✝¹) + p✝) + p) ≤ c ∧ c ≤ hi (4 * (4 * (4 * (4 * 1 + p✝²) + p✝¹) + p✝) + p)
  obtain ⟨p,q,h⟩ := S h (by omega)
  --> q✝³ : p✝³ < 4;  h✝³ : lo (4 * 1 + p✝³) ≤ c ∧ c ≤ hi (4 * 1 + p✝³)
  --> h✝² : lo (4 * (4 * 1 + p✝³) + p✝²) ≤ c ∧ c ≤ hi (4 * (4 * 1 + p✝³) + p✝²)
  --> h✝¹ : lo (4 * (4 * (4 * 1 + p✝³) + p✝²) + p✝¹) ≤ c ∧ c ≤ hi (4 * (4 * (4 * 1 + p✝³) + p✝²) + p✝¹)
  --> h✝ : lo (4 * (4 * (4 * (4 * 1 + p✝³) + p✝²) + p✝¹) + p✝) ≤ c ∧ c ≤ hi (4 * (4 * (4 * (4 * 1 + p✝³) + p✝²) + p✝¹) + p✝)
  --> h : lo (4 * (4 * (4 * (4 * (4 * 1 + p✝³) + p✝²) + p✝¹) + p✝) + p) ≤ c ∧ c ≤ hi (4 * (4 * (4 * (4 * (4 * 1 + p✝³) + p✝²) + p✝¹) + p✝) + p)
  exact node H _ (by positivity) r0 h hr (P p q)
lemma lower (H : HR) (M : HM) (T : HT) {s} (hs : s<2) (O : HO s) (hl : ∀ i<NH, lh i<NL) (K : ∀ k<NK, HK s k) (P : ∀ i<J, ∀ j< i+1, pair s i j=1)
    (A : ∀ l<NL, l=0 ∨ psd J fun i j => MM s l i j+∑ n∈range NP, pv s l n i*pv s l n j) (B : psd (J*3) fun i j => JM s (i/J) (i%J) (j/J) (j%J)) :
    ∀ ψ, (molecule 21 11 (nuc s)).IsState ψ → EL s+nuclearRepulsion (nuc s)≤(molecule 21 11 (nuc s)).energy ψ := by
  obtain ⟨q,a,b⟩ := (LC.sum (range NK) fun k h => certk H (K k (mem_range.1 h))).add (PQ_lc H s)
  --> q : (Space → ℝ) → ℝ
  --> a : ∀ (f : WF), ⟪f, f⟫ = 1 → Lo f q ((fun f => ∑ i ∈ range NK, ((∑ M ∈ ms (Lk i), ∫ (x : Cf), prs (gk s i M) x * f.v x ^ 2) + CK s i) + CP s) f)
  --> b : ∀ (u : Space → ℝ), Continuous u → Nice u → q u = (fun u => ∑ i ∈ range NK, (∑ j ∈ range J, (ck s i * gam s i j - (2 * ↑(Lk i) + 1) / 2 * gam s i j ^ 2) * cI j (nV u) + ∑ i_1 ∈ range NH, (BQ u (lh i_1) (phi s i i_1) (HV s i i_1) + ∑ l ∈ range NL, BQ u l (bet s i i_1 l) (PV s i i_1 l))) + PQ s u) u
  refine many _ (w := fun x => ∑ k∈range NK, ∑ M∈ms (Lk k), prs (gk s k M) x) (.sum _ fun k _ => .sum _ fun M _ => prs_bd (gk_b s k M)) (fun x h => ?_) (q := q) (fun f n => ?_) fun u c k => ?_
  --> x : Cf;  h : ∀ (i j : Fin 21), i ≠ j → x i ≠ x j
  --> ⊢ ∑ k ∈ range NK, ∑ M ∈ ms (Lk k), prs (gk s k M) x ≤ Vee x
  · simp only [prs,Vee,sum_comm (t := (univ : Finset (Fin 21))),sum_comm (t := Iio (_ : Fin 21))]
    --> ⊢ ∑ x_1, ∑ y < x_1, ∑ x_2 ∈ range NK, ∑ x_3 ∈ ms (Lk x_2), gk s x_2 x_3 (x x_1) * gk s x_2 x_3 (x y) ≤ ∑ i, ∑ j < i, 1 / ‖x i - x j‖
    exact sum_le_sum fun i _ => sum_le_sum fun j p => pair_ok H T (fun k h => (K k h).L) P _ _ (h _ _ (mem_Iio.1 p).ne')
  --> f : WF;  n : ⟪f, f⟫ = 1
  --> ⊢ Lo f q ((∫ (x : Cf), (∑ k ∈ range NK, ∑ M ∈ ms (Lk k), prs (gk s k M) x) * f.v x ^ 2) + (∑ k ∈ range NK, CK s k + CP s))
  · simp only [sum_mul]; rw [(HI.sum (range NK) fun k _ => .sum (ms (Lk k)) fun M _ => ⟨(f.n2.mul (prs_bd (gk_b s k M))).int,rfl⟩).2,←add_assoc,←sum_add_distrib]; /-> ⊢ Lo f q (∑ x ∈ range NK, ((∑ i ∈ ms (Lk x), ∫ (x_1 : Cf), prs (gk s x i) x_1 * f.v x_1 ^ 2) + CK s x) + CP s) -/ exact a f n
  --> u : Space → ℝ;  c : C1 u;  k : HasCompactSupport u
  --> ⊢ 0 ≤ (((∫ (y : Space), kin u y) - ∫ (y : Space), Vn (nuc s) y * u y ^ 2) - mu s * ∫ (y : Space), u y ^ 2) + q u
  · rw [b u c.continuous (.cont c.continuous k)]; dsimp only; rw [sum_add_distrib,←compress s u hl,sum_comm]; simp only [←sum_mul,←UU.eq_1]
    --> ⊢ 0 ≤ … + (∑ x ∈ range J, UU s x * cI x (nV u) + ∑ l ∈ range NL, ∑ m ∈ ms l, LQ s l (XX u l m) + PQ s u)
    linarith [radial H M O hs c k,psd_all H A B u]
lemma both (F : Facts) (s) (hs : s<2) : EL s≤(molecule 21 11 (nuc s)).groundEnergy-nuclearRepulsion (nuc s) ∧ (molecule 21 11 (nuc s)).groundEnergy-nuclearRepulsion (nuc s)≤EU s := by
  obtain ⟨g,o,⟨r1,r2,r3,r4,r5⟩,T,P,m1,m2,⟨hl,K⟩,k,t,⟨r,m⟩,A,B,-⟩ := F
  --> g : ∀ s < 2, ∀ a < NG, 0 < ga s a
  --> o : ∀ s < 2, ∀ i < 21, 0 < ∑ a ∈ range NG, ∑ b ∈ range NG, oC s i a * oC s i b * gS s a b
  --> r1 : rr 0 = 0;  r2 : rr 1 < 1e-3;  r3 : 3 ≤ NL;  r4 : 0 < J;  r5 : ∀ j < J, rr j < rr (j + 1)
  --> T : lo 1 = -1 ∧ hi 1 = 1 ∧ ∀ n < 512, n = 0 ∨ lo (4 * n) = lo n ∧ lo (4 * n + 1) = hi (4 * n) ∧ lo (4 * n + 2) = hi (4 * n + 1) ∧ lo (4 * n + 3) = hi (4 * n + 2) ∧ hi (4 * n + 3) = hi n
  --> P : ∀ s < 2, ∀ i < J, ∀ j < i + 1, pair s i j = 1
  --> m1 : cc 0 = -1 ∧ cc NC = 1 ∧ ∀ i < NC, -1 ≤ cc i ∧ cc i < cc (i + 1) ∧ cc (i + 1) ≤ 1
  --> m2 : ∀ j < J, j = 0 ∨ (∀ q < 4, 0 < par q j) ∧ ∀ i < NC, FB j i ≤ par 4 j;  hl : ∀ i < NH, lh i < NL
  --> K : ∀ k < NK, Lk k < NL ∧ ∀ s < 2, 0 < eta s k ∧ ∑ i ∈ range NH, (2 * ↑(lh i) + 1) * pw s k i ≤ 1 ∧ ∀ i < NH, 0 < ff s k i i ∧ 0 < pw s k i ∧ 0 ≤ alp s k i ∧ alp s k i ≤ 1
  --> k : ∀ s < 2, ∀ l < NL, ∀ j < J, 0 < kap s l j
  --> t : ∀ s < 2, ∀ j < J, aT s j ≤ 1 / (2 * rr (j + 1) ^ 2) ∧ 0 ≤ (ll NL / 2 - zz j * rr (j + 1)) / rr (j + 1) ^ 2 - ll NL * aT s j - bT s j - v0 s j - |v1 s j| * hh j / 2 + UU s j - mu s
  --> r : 1 ≤ rr J;  m : ∀ s < 2, 21 / (rr J - 4e-2) + mu s ≤ 0
  --> A : ∀ s < 2, ∀ l < NL, l = 0 ∨ psd J fun i j => MM s l i j + ∑ n ∈ range NP, pv s l n i * pv s l n j
  --> B : ∀ s < 2, psd (J * 3) fun i j => JM s (i / J) (i % J) (j / J) (j % J)
  have L := lower ⟨r1,r2,r3,r4,r5⟩ ⟨m1,m2⟩ T hs ⟨k s hs,t s hs,r,m s hs⟩ hl (fun k h => by obtain ⟨a,b,c⟩ := (K k h).2 s hs; exact ⟨hl,(K k h).1,a,b,c⟩) (P s hs) (A s hs) (B s hs)
  --> L : ∀ (ψ : (Fin 21 → Space) → ℝ), (molecule 21 11 (nuc s)).IsState ψ → EL s + nuclearRepulsion (nuc s) ≤ (molecule 21 11 (nuc s)).energy ψ
  have U := @upper s hs (g s hs) (o s hs)
  --> U : ∀ {U : ℝ}, EU s + nuclearRepulsion (nuc s) < U → ∃ f, (molecule 21 11 (nuc s)).IsState f ∧ (molecule 21 11 (nuc s)).energy f < U
  rw [le_sub_iff_add_le,sub_le_iff_le_add]; constructor
  --> ⊢ EL s + nuclearRepulsion (nuc s) ≤ (molecule 21 11 (nuc s)).groundEnergy
  · obtain ⟨f,a,_⟩ := U (lt_add_one _); /-> f : (Fin 21 → Space) → ℝ;  a : (molecule 21 11 (nuc s)).IsState f;  right✝ : (molecule 21 11 (nuc s)).energy f < EU s + nuclearRepulsion (nuc s) + 1 -/ exact le_csInf ⟨_,f,a,rfl⟩ (Set.forall_mem_image.2 L)
  --> ⊢ (molecule 21 11 (nuc s)).groundEnergy ≤ EU s + nuclearRepulsion (nuc s)
  · refine le_of_forall_gt fun V h => ?_; obtain ⟨f,a,b⟩ := U h; /-> V : ℝ;  h : EU s + nuclearRepulsion (nuc s) < V;  f : (Fin 21 → Space) → ℝ;  a : (molecule 21 11 (nuc s)).IsState f;  b : (molecule 21 11 (nuc s)).energy f < V  ⊢ (molecule 21 11 (nuc s)).groundEnergy < V -/ exact lt_of_le_of_lt (csInf_le ⟨_,Set.forall_mem_image.2 L⟩ ⟨f,a,rfl⟩) b
lemma final (F : Facts) {a b} (h : a<EL 1-EU 0 ∧ EU 1-EL 0<b) : Claim a ∧ ¬Claim b := by
  have p := both F 0 (by simp); have q := both F 1 (by simp)
  --> p : EL 0 ≤ (molecule 21 11 (nuc 0)).groundEnergy - nuclearRepulsion (nuc 0) ∧ (molecule 21 11 (nuc 0)).groundEnergy - nuclearRepulsion (nuc 0) ≤ EU 0
  --> q : EL 1 ≤ (molecule 21 11 (nuc 1)).groundEnergy - nuclearRepulsion (nuc 1) ∧ (molecule 21 11 (nuc 1)).groundEnergy - nuclearRepulsion (nuc 1) ≤ EU 1
  rw [show nuc 0=united from rfl,show nuclearRepulsion united=0 by simp [united,nuclearRepulsion]] at p; rw [show nuc 1=nuclei from rfl] at q
  --> p : EL 0 ≤ (molecule 21 11 united).groundEnergy - 0 ∧ (molecule 21 11 united).groundEnergy - 0 ≤ EU 0
  --> q : EL 1 ≤ (molecule 21 11 nuclei).groundEnergy - nuclearRepulsion nuclei ∧ (molecule 21 11 nuclei).groundEnergy - nuclearRepulsion nuclei ≤ EU 1
  unfold Claim quantity; /-> ⊢ a ≤ (molecule 21 11 nuclei).groundEnergy - nuclearRepulsion nuclei - (molecule 21 11 united).groundEnergy ∧ ¬b ≤ (molecule 21 11 nuclei).groundEnergy - nuclearRepulsion nuclei - (molecule 21 11 united).groundEnergy -/ constructor <;> linarith [p.1,p.2,q.1,q.2,h.1,h.2]
end

theorem main : Facts → Claim (56.8337) ∧ ¬Claim (79.3262) :=
  fun F => final F F.2.2.2.2.2.2.2.2.2.2.2.2.2.1
```
